# The classical Wigner crystal: a lower bound proved in Lean

## Problem

I want a rigorous lower bound on the lowest Coulomb energy per particle of classical point charges in a rigid, uniform background of the opposite charge. The charges are 1, and there is one for each ball of radius 1. The background fills a cube and neutralizes n³ charges, in the limit of large n, and the energy includes the background's own. The bound must hold wherever the charges are. This number sets the energy of the dilute electron gas and of the ions in a cold white dwarf. The known value is that of the body-centred cubic lattice, -0.89592926 by my own Ewald sum. That lattice is believed to be the best arrangement, but you may not assume so.

## Result

The exact value is at least -0.8967981678. That is below the reference value by 0.097% of that value's size.

## The claim in Lean 4

```lean
import Mathlib

open MeasureTheory

abbrev Space := EuclideanSpace ℝ (Fin 3)

/-- The power of the distance with which the energy of two charges falls. Coulomb's law has 1. -/
noncomputable def power : ℝ := 1

/-- The energy of two unit charges that are `r` apart. -/
noncomputable def pair (r : Space) : ℝ := 1 / ‖r‖ ^ power

/-- The side of a cube with the volume of a ball of radius 1. -/
noncomputable def side : ℝ := (4 * Real.pi / 3) ^ (1 / 3 : ℝ)

/-- The edges of a cell, which has one electron and a unit of uniform positive charge. -/
noncomputable def edge : Fin 3 → Space :=
  ![!₂[side, 0, 0], !₂[0, side, 0], !₂[0, 0, side]]

/-- The potential at `r` of the positive charge in `n` cells along each edge. -/
noncomputable def background (n : ℕ) (r : Space) : ℝ :=
  ∫ t in Set.Icc (0 : Fin 3 → ℝ) (fun _ => n), pair (r - ∑ k, t k • edge k)

/-- The energy of electrons at `x` and of that positive charge. -/
noncomputable def energy {N : ℕ} (n : ℕ) (x : Fin N → Space) : ℝ :=
  (∑ i, ∑ j ∈ Finset.Iio i, pair (x i - x j)) - (∑ i, background n (x i)) +
    (∫ t in Set.Icc (0 : Fin 3 → ℝ) (fun _ => n), background n (∑ k, t k • edge k)) / 2

/-- At every large enough size, every arrangement's energy per electron is at least `bound`. -/
def Claim (bound : ℝ) : Prop :=
  ∀ᶠ n : ℕ in Filter.atTop, ∀ x : Fin (n ^ 3) → Space, Function.Injective x →
    n ^ 3 * bound ≤ energy n x
```

## Numerical facts

These assertions were checked in ball arithmetic. The proof assumes them, as the proposition `Facts` about exact real numbers, with their definitions in the namespace `Numerics`. A body of `...` stands for an array in the certificate.

```python
# The finite facts behind a bound with three-point and four-point terms. A, B, C and x are squared distances. Written by solver/run.sh.
bits = 320
sigma = (1 / 1) / 2
claimed = -0.8967981678
eta = 0.000000000001

def size(i: Nat) -> Nat: ...
def setting(i: Nat) -> Real: ...
def expo(j: Nat) -> Real: ...
def offs(r: Nat) -> Real: ...
# Each of these numbers is a sum of doubles.
def weightw(j: Nat, w: Nat) -> Real: ...
def psiw(l: Nat, r: Nat, i: Nat, w: Nat) -> Real: ...
def huw(k: Nat, i: Nat, w: Nat) -> Real: ...
def hubw(a: Nat, m: Nat, r: Nat, b: Nat, i: Nat, w: Nat) -> Real: ...
def rootw(b: Nat, c: Nat, r: Nat, i: Nat, w: Nat) -> Real: ...
def fitw(s: Nat, k: Nat, l: Nat, c: Nat, i: Nat, w: Nat) -> Real: ...
# The cells of distance, the colours in each, and the rest of the first-shell certificate.
def cut(s: Nat) -> Real: ...
def bern(s: Nat, i: Nat, c: Nat) -> Real: ...
def hub0(a: Nat, r: Nat, b: Nat) -> Real: ...
def crowd(l: Nat, r: Nat, b: Nat) -> Real: ...
def crowd0(r: Nat) -> Real: ...

deg = size(0)
nl = size(1)
nr = size(2)
ng = size(3)
nw = size(4)
ns = size(5)
nc = size(6)
nh = size(7)
nk = size(8)
nf = size(9)
shell = size(10)
inside = size(11)
cells = size(12)
dh = 2 * nh + 1
dg = dh + 2 * nf
R2 = cut(inside) ** 2
delta = setting(0)
alpha = setting(1)
far = setting(2)
farthest = setting(3)
most = setting(6)
thin = setting(7)
usual = setting(8)
gamma = setting(9)

# ---- The positive definite part of the pair energy: all Gaussians of the potential below alpha, and ng more.
@table(ng)
def weight(j: Nat) -> Real:
    return sum(weightw(j, w) for w in range(nw))

def mass(t: Real) -> Real:
    return sqrt(pi / t) ** 3

apow = exp(log(alpha) * sigma)

@table(ns)
def series(n: Nat) -> Real:
    return apow * (-alpha) ** n / factorial(n) / (n + sigma)

serr = (alpha * far) ** ns / factorial(ns) * 2 * (apow / sigma)
slow = sum(series(n) * far ** n for n in range(ns)) - serr
kappa = exp(log(far) * -sigma) / slow
short = 3 / (4 * pi) * (kappa * (apow * mass(alpha) / (3 / 2 - sigma)) - sum(weight(j) * mass(expo(j)) for j in range(ng)))
const = sum(crowd0(r) ** 2 for r in range(nc))
mu = sum(offs(r) ** 2 for r in range(nr)) + (const + delta * usual ** 2)

assert 9 <= R2 and 0 < alpha and R2 < far and far < farthest and alpha * far <= (ns + 1) / 2 and 0 < slow and 0 <= short
assert all(0 < expo(j) for j in range(ng))
assert 3 <= deg and 1 <= nl and dg <= deg and deg <= ns and 2 <= ng and 1 <= nh and 1 <= nc
assert claimed <= 0 and claimed < show(-(mu + eta / 2 + (kappa * (apow / sigma) + sum(weight(j) for j in range(ng))) / 2 + short / 2))

# ---- The kernel K(A, B, C), as a polynomial.
def cnt(l: Nat) -> Nat:
    return (deg + 1 - l) // 2

@table(nl, nr, cnt(0))
def psi(l: Nat, r: Nat, i: Nat) -> Real:
    return sum(psiw(l, r, i, w) for w in range(nw))

@table(2, cnt(0))
def hu(k: Nat, i: Nat) -> Real:
    return sum(huw(k, i, w) for w in range(nw))

@table(nl, cnt(0), cnt(0))
def radial(l: Nat, i: Nat, j: Nat) -> Real:
    return sum(psi(l, r, i) * psi(l, r, j) for r in range(nr)) - (hu(0, i) * hu(1, j) if l == 0 else 0)

@table(deg, deg)
def leg(l: Nat, m: Nat) -> Real:
    return (1 if m == l else 0) if l < 2 else ((2 * real(l) - 1) * (0 if m == 0 else leg(l - 1, m - 1)) - (real(l) - 1) * leg(l - 2, m)) / l

# In the variables A, B and A + B - C, then A, B and B - C, and then A, B and -C.
@table(deg, deg, deg)
def K1(i: Nat, j: Nat, m: Nat) -> Real:
    return sum(leg(l, m) * radial(l, i - (l - m) // 2, j - (l - m) // 2) if m <= l and (l - m) // 2 <= min(i, j) and max(i, j) - (l - m) // 2 < cnt(l) else 0 for l in range(nl)) / real(2) ** m

@table(ns + ns, ns)
def binom(n: Nat, k: Nat) -> Real:
    return choose(n, k)

@table(deg, deg, deg)
def K2(j: Nat, i: Nat, k: Nat) -> Real:
    return sum(binom(k + n, k) * K1(i - n, j, k + n) for n in range(i + 1)) if i + j + k < deg else 0

@table(deg, deg, deg)
def K3(j: Nat, i: Nat, k: Nat) -> Real:
    return sum(binom(k + n, k) * K2(i - n, j, k + n) for n in range(i + 1)) if i + j + k < deg else 0

@table(deg, deg, deg)
def K(i: Nat, j: Nat, k: Nat) -> Real:
    return (K3(i, j, k) + K3(j, i, k)) * (-1) ** k

# ---- The first shell. Colour 0 stands for no particle. Each tensor multiplies the colours a, b and c.
@table(nc, nh, nk, nc, nh)
def hub(a: Nat, m: Nat, r: Nat, b: Nat, i: Nat) -> Real:
    return sum(hubw(a, m, r, b, i, w) for w in range(2))

def om(a: Nat) -> Real:
    return 0 if a == 0 else 1

# cos(m phi) (sin theta sin theta')^m, as a polynomial in the three cosines.
@table(nh, dh, dh, dh)
def cheb(m: Nat, i: Nat, j: Nat, k: Nat) -> Real:
    def back(a: Nat, b: Nat, c: Nat) -> Real:
        return 0 if m == 0 else cheb(m - 1, i - a, j - b, k - c) if a <= i and b <= j and c <= k else 0
    def twice(a: Nat, b: Nat, c: Nat) -> Real:
        return 0 if m == 0 else cheb(m - 2, i - a, j - b, k - c) if a <= i and b <= j and c <= k else 0
    return (1 if i + j + k == 0 else 0) if m == 0 else back(0, 0, 1) - back(1, 1, 0) if m == 1 else 2 * (back(0, 0, 1) - back(1, 1, 0)) - (twice(0, 0, 0) - twice(2, 0, 0) - (twice(0, 2, 0) - twice(2, 2, 0)))

@table(nc, nc, nc, nh, nh, nh)
def gram(a: Nat, b: Nat, c: Nat, m: Nat, i: Nat, j: Nat) -> Real:
    return sum(hub(a, m, r, b, i) * hub(a, m, r, c, j) for r in range(nk))

@table(nc, nc, nc, dh, dh, dh)
def H(a: Nat, b: Nat, c: Nat, i: Nat, j: Nat, k: Nat) -> Real:
    return sum(gram(a, b, c, m, x, y) * cheb(m, i - x, j - y, k) if x <= i and y <= j else 0 for m in range(nh) for x in range(nh - m) for y in range(nh - m)) if i + j + k < dh else 0

@table(nc, nc, 2, dh)
def root(b: Nat, c: Nat, r: Nat, i: Nat) -> Real:
    return sum(rootw(b, c, r, i, w) for w in range(2))

def square(b: Nat, c: Nat, r: Nat, e: Nat, n: Nat) -> Real:
    return sum(root(b, c, r, i) * root(b, c, r, j) if n == i + j + e else 0 for i in range(nh) for j in range(nh))

def plus(b: Nat, c: Nat, n: Nat) -> Real:
    return square(b, c, 0, 0, n) + square(b, c, 1, 0, n) - square(b, c, 1, 2, n)

# The function of two neighbours that multiplies 1 - n / most, as a polynomial in their cosine.
@table(nc, nc, dh)
def S(b: Nat, c: Nat, n: Nat) -> Real:
    return sum(crowd(l, r, b) * crowd(l, r, c) * leg(l, n) for l in range(dh) for r in range(nc)) + (plus(b, c, n) + plus(c, b, n))

def S1(b: Nat, c: Nat) -> Real:
    return 2 * sum(crowd0(r) * crowd(0, r, b) for r in range(nc)) + sum(crowd(l, r, b) * crowd(l, r, c) for l in range(dh) for r in range(nc))

@table(nc, nc, nc)
def one(a: Nat, b: Nat, c: Nat) -> Real:
    return sum(hub0(a, r, b) * hub0(a, r, c) for r in range(nk)) + (1 - om(a) / most) * S1(b, c) - const * (om(a) / most)

@table(nc, nc, nc, dh)
def two(a: Nat, b: Nat, c: Nat, n: Nat) -> Real:
    return (2 * sum(hub0(a, r, b) * hub(a, 0, r, c, n) for r in range(nk)) if n < nh else 0) + sum(H(c, a, b, i, n - i, k) for i in range(n + 1) for k in range(dh - n)) + (1 - 2 * (om(a) / most)) * S(b, c, n) + (delta * om(a) * om(c) - om(c) / most * S1(a, b) if n < 1 else 0)

def three(a: Nat, b: Nat, c: Nat, i: Nat, j: Nat, k: Nat) -> Real:
    return H(a, b, c, i, j, k) - (om(a) / most * S(b, c, k) if i + j == 0 else 0)

def F(a: Nat, b: Nat, c: Nat, i: Nat, j: Nat, k: Nat) -> Real:
    return three(a, b, c, i, j, k) + three(c, a, b, j, k, i) + three(b, c, a, k, i, j)

# The terms in two neighbours again, in Legendre polynomials.
@table(dh, dh)
def overlap(l: Nat, n: Nat) -> Real:
    return sum((2 * l + 1) * leg(l, m) / (n + m + 1) if (n + m) % 2 == 0 else 0 for m in range(dh))

@table(nc, nc, nc, dh)
def wave(a: Nat, b: Nat, c: Nat, l: Nat) -> Real:
    return sum(two(a, b, c, n) * overlap(l, n) for n in range(dh))

@table(nc, nc, nc, dh)
def waves(a: Nat, b: Nat, c: Nat, l: Nat) -> Real:
    return wave(a, b, c, l) + (sum(abs(two(a, b, c, n) - sum(wave(a, b, c, m) * leg(m, n) for m in range(dh))) for n in range(dh)) if l == 0 else 0)

def cap(s: Nat, i: Nat, j: Nat, k: Nat) -> Real:
    return sum(bern(s, i, a) * sum(bern(s, j, b) * sum(bern(s, k, c) * (one(a, b, c) - gamma * om(a)) for c in range(nc)) for b in range(nc)) for a in range(nc))

def spare(n: Real) -> Real:
    return delta * (n - usual) ** 2 - (n / thin - 1) * (const * (1 + n / thin) + gamma * n)

assert cut(0) == 0 and all(cut(s) < cut(s + 1) for s in range(cells)) and shell <= inside and inside <= cells and 2 * cut(inside) <= cut(cells)
assert all(sum(bern(s, i, c) for c in range(nc)) == 1 and all(0 <= bern(s, i, c) for c in range(nc)) for s in range(shell) for i in range(3))
assert all(cap(s, i, j, k) + cap(s, j, k, i) + cap(s, k, i, j) + cap(s, j, i, k) + cap(s, k, j, i) + cap(s, i, k, j) <= 0 for s in range(shell) for i in range(3) for j in range(3) for k in range(3))
curve = (spare(most + 1) + spare(most - 1)) / 2 - spare(most)
assert 0 <= delta and 0 < thin and thin + 2 <= most and thin <= (most - thin) * (most - thin - 1) and 0 < curve and min(0, (spare(most + 1) - spare(most - 1)) / 2) ** 2 <= 4 * curve * spare(most)

# In each cell, each radial factor is close to r^l times a polynomial in r^2. k = 0 is the term in one neighbour,
# and k = 1 and 2 are the factors of a term in two.
def factor(k: Nat, l: Nat, e: Nat, a: Nat, b: Nat, c: Nat) -> Real:
    return one(a, b, c) + delta * om(a) * (om(b) - 2 * usual) if k == 0 else waves(a, b, e, l) if k == 1 else 1 if c == e else 0

@table(shell, 3, dh, nc, nf)
def fit(s: Nat, k: Nat, l: Nat, c: Nat, i: Nat) -> Real:
    return sum(fitw(s, k, l, c, i, w) for w in range(3))

@table(shell, nc, 3)
def colour(s: Nat, c: Nat, i: Nat) -> Real:
    return (bern(s, 0, c) + 2 * bern(s, 1, c) + bern(s, 2, c)) / 4 if i == 0 else (bern(s, 2, c) - bern(s, 0, c)) / 2 if i == 1 else (bern(s, 0, c) - 2 * bern(s, 1, c) + bern(s, 2, c)) / 4

@table(shell, 3, dh, nc, 3, 3, 3)
def cubic(s: Nat, k: Nat, l: Nat, e: Nat, x: Nat, y: Nat, z: Nat) -> Real:
    return sum(colour(s, a, x) * sum(colour(s, b, y) * sum(colour(s, c, z) * factor(k, l, e, a, b, c) for c in range(nc)) for b in range(nc)) for a in range(nc))

# A bound on the factor less t times its fit.
@table(shell, 3, dh, nc, 2)
def miss(s: Nat, k: Nat, l: Nat, e: Nat, t: Nat) -> Real:
    return sum(abs(sum(cubic(s, k, l, e, x, y, z) if n == x + y + z else 0 for x in range(3) for y in range(3) for z in range(3)) - t * sum(fit(s, k, l, e, i) * (binom(l + 2 * i, n) * ((cut(s + 1) + cut(s)) / 2) ** (l + 2 * i - n)) for i in range(nf)) * ((cut(s + 1) - cut(s)) / 2) ** n) for n in range(dg + 7))

@table(inside, cells)
def error(s: Nat, t: Nat) -> Real:
    return sum(miss(s, 1, l, c, 1) * miss(t, 2, l, c, 0) + (miss(s, 1, l, c, 0) + miss(s, 1, l, c, 1)) * miss(t, 2, l, c, 1) for l in range(dh) for c in range(nc)) if s < shell and t < shell else 0

@table(shell, shell, dh, nf, nf)
def fits(s: Nat, t: Nat, l: Nat, i: Nat, j: Nat) -> Real:
    return sum(fit(s, 1, l, c, i) * fit(t, 2, l, c, j) for c in range(nc))

@table(shell, shell, dg, dg, dg)
def G1(s: Nat, t: Nat, i: Nat, j: Nat, m: Nat) -> Real:
    return sum(leg(l, m) * fits(s, t, l, i - (l - m) // 2, j - (l - m) // 2) if m <= l and (l - m) // 2 <= min(i, j) and max(i, j) - (l - m) // 2 < nf else 0 for l in range(dh)) / real(2) ** m

@table(shell, shell, dg, dg, dg)
def G2(s: Nat, t: Nat, j: Nat, i: Nat, k: Nat) -> Real:
    return sum(binom(k + n, k) * G1(s, t, i - n, j, k + n) for n in range(i + 1)) if i + j + k < dg else 0

@table(shell, shell, dg, dg, dg)
def G3(s: Nat, t: Nat, j: Nat, i: Nat, k: Nat) -> Real:
    return sum(binom(k + n, k) * G2(s, t, i - n, j, k + n) for n in range(i + 1)) if i + j + k < dg else 0

def G(s: Nat, t: Nat, i: Nat, j: Nat, k: Nat) -> Real:
    return (G3(s, t, i, j, k) * (-1) ** k if i + j + k < dg else 0) if s < shell and t < shell else 0

# An upper bound on the whole kernel when A and B are in the cells s and t.
def W(s: Nat, t: Nat, i: Nat, j: Nat, k: Nat) -> Real:
    return K(i, j, k) + G(s, t, i, j, k) + G(t, s, j, i, k) + (error(s, t) + error(t, s) if i + j + k < 1 else 0) if s < inside and t < inside else 0

# ---- Inequalities in one variable: polynomial + exponentials + (the potential, if 2 < k) >= 0.
# 0: h >= 0. 1: distant pairs. 2: the Fourier transform. 3: v >= u. 4: pairs out of range. 5 + s: pairs in cell s, or beyond the shell.
def paid(k: Nat, i: Nat) -> Real:
    return (hu(1, i) if i < cnt(0) else 0) if k == 3 else 0 if k == 4 else (sum(K(j, i - j, 0) for j in range(i + 1)) if i < deg else 0) + (4 * sum(offs(r) * psi(0, r, i) for r in range(nr)) - 2 * mu * hu(0, i) if i < cnt(0) else 0) + ((2 * fit(k - 5, 0, 0, 0, i) if i < nf else 0) + (2 * miss(k - 5, 0, 0, 0, 1) if i < 1 else 0) if k - 5 < shell else 0)

@table(6 + shell, ns)
def poly(k: Nat, i: Nat) -> Real:
    return -(kappa * series(i) + (kappa * serr + eta if i == 0 else 0) + paid(k, i)) if 2 < k else (hu(0, i) if i < cnt(0) else 0) if k == 0 else 0

@table(6 + shell, ng)
def amp(k: Nat, j: Nat) -> Real:
    return weight(j) * mass(expo(j)) if k == 2 else 0 if k == 0 else -weight(j)

@table(6 + shell, ng)
def rate(k: Nat, j: Nat) -> Real:
    return 1 / (4 * expo(j)) if k == 2 else expo(j)

@table(6 + shell, ng, 25)
def taylor(k: Nat, j: Nat, n: Nat) -> Real:
    return (-rate(k, j)) ** n / factorial(n)

# A lower bound within h of c.
def least(k: Nat, c: Real, h: Real) -> Real:
    @table(ng)
    def e(j: Nat) -> Real:
        return amp(k, j) * exp(-rate(k, j) * c)
    @table(ns)
    def cp(i: Nat) -> Real:
        return c ** i
    def co(n: Nat) -> Real:
        return sum(binom(n + i, n) * poly(k, n + i) * cp(i) for i in range(ns - n)) + sum(e(j) * taylor(k, j, n) for j in range(ng if n < 24 else 0))
    pot = exp(log(c) * -sigma) if 2 < k else 0
    return co(0) + pot - abs(co(1) - sigma * pot / c) * h - sum(abs(co(n + 2)) * h ** (n + 2) for n in range(ns + 22)) - sum(abs(e(j) * taylor(k, j, 24)) for j in range(ng)) * (2 * h ** 24)

# Reading stop(1) ends the check at once.
@table(1)
def stop(i: Nat) -> Nat:
    return 1

def fail(x: Real, y: Real, z: Real) -> Nat:
    return stop(1 if show(x) + show(y) + show(z) > 0 else 2)

# These functions count the pieces on which an inequality couldn't be shown.
def line(fuel: Nat, k: Nat, c: Real, h: Real) -> Nat:
    return fail(k, c, h) if fuel == 0 else 0 if 0 <= least(k, c, h) else line(fuel - 1, k, c - h / 2, h / 2) + line(fuel - 1, k, c + h / 2, h / 2)

def span(k: Nat, lo: Real, hi: Real, n: Nat) -> Nat:
    h = (hi - lo) / (2 * (n + 1))
    return sum(0 if abs(rate(k, j)) * h <= 12 else 1 for j in range(ng)) + sum(line(30, k, lo + (2 * i + 1) * h, h) for i in range(n + 1))

def beyond(k: Nat, top: Nat, x: Real) -> Nat:
    return sum(0 if j == top or rate(k, top) <= rate(k, j) and ng * abs(amp(k, j)) * exp((rate(k, top) - rate(k, j)) * x) <= amp(k, top) else 1 for j in range(ng)) if 0 <= amp(k, top) else 1

assert span(0, 0, R2, 127) == 0 and span(3, 0, R2, 127) == 0 and span(4, R2, far, 255) == 0 and span(5 + shell, cut(shell) ** 2, R2, 127) == 0
assert all(span(5 + s, cut(s) ** 2, cut(s + 1) ** 2, 15) == 0 for s in range(shell))
assert span(1, far, farthest, 1023) == 0 and beyond(1, 0, farthest) == 0
assert span(2, 0, 8 * farthest, 2559) == 0 and beyond(2, 1, 8 * farthest) == 0

# ---- The inequalities for every triangle, in space (o = 0) and on the unit sphere (o = 1), by bisecting Taylor polynomials.
# An upper bound on c + g1 x + ... + h1 x^2 + ... + h12 x y + ... in the unit cube. The last nine arguments are only hints.
def squares(c: Real, g1: Real, g2: Real, g3: Real, h1: Real, h2: Real, h3: Real, h12: Real, h13: Real, h23: Real, d1: Real, d2: Real, d3: Real, u: Real, v: Real, w: Real, x: Real, y: Real, z: Real) -> Real:
    s1 = x + u * y + v * z
    s2 = y + w * z
    f1 = abs(d1)
    f2 = abs(d2)
    f3 = abs(d3)
    return c + f1 * s1 * s1 + f2 * s2 * s2 + f3 * z * z + abs(g1 - 2 * f1 * s1) + abs(g2 - 2 * (f1 * s1 * u + f2 * s2)) + abs(g3 - 2 * (f1 * s1 * v + f2 * s2 * w + f3 * z)) + abs(h1 + f1) + abs(h2 + f1 * u * u + f2) + abs(h3 + f1 * v * v + f2 * w * w + f3) + abs(h12 + 2 * f1 * u) + abs(h13 + 2 * f1 * v) + abs(h23 + 2 * (f1 * u * v + f2 * w))

tiny = 0.00000000000000000000001

def clamp(x: Real) -> Real:
    return max(-1, min(1, x))

def ascend(g: Real, a: Real, x: Real, b: Real, y: Real, m: Real) -> Real:
    return clamp((g + a * x + b * y) / (m + m))

def quad(c: Real, g1: Real, g2: Real, g3: Real, h1: Real, h2: Real, h3: Real, h12: Real, h13: Real, h23: Real) -> Real:
    d1 = max(-h1, max(abs(h12) + abs(h13), abs(g1)) / 4 + tiny)
    u = -h12 / (2 * d1)
    v = -h13 / (2 * d1)
    r = -h23 - 2 * d1 * u * v
    d2 = max(-h2 - d1 * u * u, max(abs(r), abs(g2 - u * g1)) / 4 + tiny)
    w = r / (2 * d2)
    d3 = max(-h3 - d1 * v * v - d2 * w * w, tiny)
    m2 = d2 + d1 * u * u
    m3 = d3 + d1 * v * v + d2 * w * w
    z0 = clamp((g3 - v * g1 - w * (g2 - u * g1)) / (2 * d3))
    y0 = clamp((g2 - u * g1) / (2 * d2) - w * z0)
    x0 = ascend(g1, h12, y0, h13, z0, d1)
    z1 = ascend(g3, h13, x0, h23, y0, m3)
    y1 = ascend(g2, h12, x0, h23, z1, m2)
    x1 = ascend(g1, h12, y1, h13, z1, d1)
    return squares(c, g1, g2, g3, h1, h2, h3, h12, h13, h23, d1, d2, d3, u, v, w, x1, y1, ascend(g3, h13, x1, h23, y1, m3))

# 16 times the squared area.
def heron(x: Real, y: Real, z: Real) -> Real:
    return 4 * x * y - (x + y - z) ** 2

# The box has centre (x, y, z) and half-widths (u, v, w). In it, heron - o x y z is nonnegative, and this adds m times that.
def flat(o: Real, m: Real, c: Real, g1: Real, g2: Real, g3: Real, h1: Real, h2: Real, h3: Real, h12: Real, h13: Real, h23: Real, x: Real, y: Real, z: Real, u: Real, v: Real, w: Real) -> Real:
    return quad(c + m * (heron(x, y, z) - o * x * y * z + abs(-o * u * v * w)), g1 + m * u * (2 * (y + z - x) - o * y * z), g2 + m * v * (2 * (z + x - y) - o * z * x), g3 + m * w * (2 * (x + y - z) - o * x * y), h1 - m * u * u, h2 - m * v * v, h3 - m * w * w, h12 + m * u * v * (2 - o * z), h13 + m * u * w * (2 - o * y), h23 + m * v * w * (2 - o * x))

def multiplier(o: Real, g1: Real, g2: Real, g3: Real, x: Real, y: Real, z: Real, u: Real, v: Real, w: Real) -> Real:
    n1 = u * (2 * (y + z - x) - o * y * z)
    n2 = v * (2 * (z + x - y) - o * z * x)
    n3 = w * (2 * (x + y - z) - o * x * y)
    return max(0, -(g1 * n1 + g2 * n2 + g3 * n3) / (n1 * n1 + n2 * n2 + n3 * n3 + tiny))

def leaf(o: Real, c: Real, g1: Real, g2: Real, g3: Real, h1: Real, h2: Real, h3: Real, h12: Real, h13: Real, h23: Real, x: Real, y: Real, z: Real, u: Real, v: Real, w: Real) -> Nat:
    return 0 if c <= 0 and quad(c, g1, g2, g3, h1, h2, h3, h12, h13, h23) <= 0 or flat(o, multiplier(o, g1, g2, g3, x, y, z, u, v, w), c, g1, g2, g3, h1, h2, h3, h12, h13, h23, x, y, z, u, v, w) <= 0 or 0 < o and flat(o, 1, 0, 0, 0, 0, 0, 0, 0, 0, 0, 0, x, y, z, u, v, w) < 0 else 1

# 0 if the half-open box has no triangle with x <= y <= z.
def meets(x: Real, y: Real, z: Real, u: Real, v: Real, w: Real) -> Nat:
    return 0 if y + v <= x - u or z + w <= y - v or x + u + (y + v) < z - w and heron(x + u, y + v, z - w) < 0 else 1

# The same, after the axes have been rotated t times.
def alive(t: Nat, x: Real, y: Real, z: Real, u: Real, v: Real, w: Real) -> Nat:
    return meets(x, y, z, u, v, w) if t % 3 == 0 else meets(z, x, y, w, u, v) if t % 3 == 1 else meets(y, z, x, v, w, u)

# How much of a polynomial may be dropped at each step. What is dropped is added to the error.
def slack(o: Real, x: Real, y: Real, z: Real) -> Real:
    return setting(10) if 0 < o else setting(4) + setting(5) / (1 + sqrt(x * y * z / max(x, max(y, z)) / 16 + 1) ** 3)

# A side that is much shorter than another isn't halved.
def length(o: Real, x: Real, u: Real) -> Real:
    return u * u / (abs(x * (4 - o * x)) + 4 * u + 8 * (1 - o))

def stay(o: Real, t: Nat, x: Real, y: Real, z: Real, u: Real, v: Real, w: Real) -> Nat:
    return 0 if t == 0 or 2.718281 * length(o, x, u) < max(length(o, y, v), length(o, z, w)) else 1

def reach(s: Nat, n: Nat) -> Nat:
    return min(n, 1) if s == 2 else n

@table(3, deg, deg)
def halve(s: Nat, i: Nat, n: Nat) -> Real:
    return 1 if s == 2 else binom(i + n, i) * (s - 1 / 2) ** n * (1 / 2) ** i

def middle(b: Nat, x: Real, u: Real) -> Real:
    return x + (b - 1 / 2) * u

# b = 0 and 1 are the halves of a box, and b = 2 is all of it.
def needed(o: Real, t: Nat, b: Nat, x: Real, y: Real, z: Real, u: Real, v: Real, w: Real) -> Nat:
    return (1 if b == 2 else 0) if stay(o, t, x, y, z, u, v, w) == 0 else 0 if b == 2 else alive(t + 1, y, z, middle(b, x, u), v, w, u / 2)

def start(o: Nat, s1: Nat, s2: Nat, s3: Nat, i: Nat, j: Nat, k: Nat) -> Real:
    return W(s1, s2, i, j, k) + W(s2, s3, j, k, i) + W(s3, s1, k, i, j) if o == 0 else F(s1, s2, s3, i, j, k)

def place(o: Real, x: Real, u: Real, i: Nat, n: Nat) -> Real:
    return binom(i + n, i) * (o + (1 - 3 / 2 * o) * x) ** n * ((1 - 3 / 2 * o) * u) ** i

def box(on: Nat, d0: Nat, s1: Nat, s2: Nat, s3: Nat, x0: Real, y0: Real, z0: Real, u0: Real, v0: Real, w0: Real) -> Nat:
    o = real(on)
    @table(d0, d0, d0)
    def ps(i: Nat, j: Nat, k: Nat) -> Real:
        return start(on, s1, s2, s3, i, j, k) if i + j + k < d0 else 0
    @table(d0, d0)
    def wa(i: Nat, n: Nat) -> Real:
        return place(o, x0, u0, i, n)
    @table(d0, d0)
    def wb(i: Nat, n: Nat) -> Real:
        return place(o, y0, v0, i, n)
    @table(d0, d0)
    def wc(i: Nat, n: Nat) -> Real:
        return place(o, z0, w0, i, n)
    @table(d0, d0, d0)
    def pa(j: Nat, k: Nat, i: Nat) -> Real:
        return sum(wa(i, n) * ps(i + n, j, k) for n in range(d0 - (i + j + k)))
    @table(d0, d0, d0)
    def pb(j: Nat, k: Nat, i: Nat) -> Real:
        return sum(wb(i, n) * pa(i + n, j, k) for n in range(d0 - (i + j + k)))
    @table(d0, d0, d0)
    def p0(j: Nat, k: Nat, i: Nat) -> Real:
        return sum(wc(i, n) * pb(i + n, j, k) for n in range(d0 - (i + j + k)))
    def half1(b1: Nat, t1: Nat, d1: Nat, e1: Real, x1: Real, y1: Real, z1: Real, u1: Real, v1: Real, w1: Real) -> Nat:
     @table(d1, d1, d1)
     def p1(j: Nat, k: Nat, i: Nat) -> Real:
      return sum(halve(b1, i, n) * p0(i + n, j, k) for n in range(reach(b1, d1 - (i + j + k))))
     @table(d1)
     def a1(n: Nat) -> Real:
      return sum(abs(p1(i, j, n - i - j)) for i in range(n + 1) for j in range(n + 1 - i))
     tol1 = slack(o, x1, y1, z1)
     keep1 = min(d1, 3 + sum(1 if tol1 < a1(3 + n) else 0 for n in range(d1 - 3)))
     def half2(b2: Nat, t2: Nat, d2: Nat, e2: Real, x2: Real, y2: Real, z2: Real, u2: Real, v2: Real, w2: Real) -> Nat:
      @table(d2, d2, d2)
      def p2(j: Nat, k: Nat, i: Nat) -> Real:
       return sum(halve(b2, i, n) * p1(i + n, j, k) for n in range(reach(b2, d2 - (i + j + k))))
      @table(d2)
      def a2(n: Nat) -> Real:
       return sum(abs(p2(i, j, n - i - j)) for i in range(n + 1) for j in range(n + 1 - i))
      tol2 = slack(o, x2, y2, z2)
      keep2 = min(d2, 3 + sum(1 if tol2 < a2(3 + n) else 0 for n in range(d2 - 3)))
      def half3(b3: Nat, t3: Nat, d3: Nat, e3: Real, x3: Real, y3: Real, z3: Real, u3: Real, v3: Real, w3: Real) -> Nat:
       @table(d3, d3, d3)
       def p3(j: Nat, k: Nat, i: Nat) -> Real:
        return sum(halve(b3, i, n) * p2(i + n, j, k) for n in range(reach(b3, d3 - (i + j + k))))
       @table(d3)
       def a3(n: Nat) -> Real:
        return sum(abs(p3(i, j, n - i - j)) for i in range(n + 1) for j in range(n + 1 - i))
       tol3 = slack(o, x3, y3, z3)
       keep3 = min(d3, 3 + sum(1 if tol3 < a3(3 + n) else 0 for n in range(d3 - 3)))
       def half4(b4: Nat, t4: Nat, d4: Nat, e4: Real, x4: Real, y4: Real, z4: Real, u4: Real, v4: Real, w4: Real) -> Nat:
        @table(d4, d4, d4)
        def p4(j: Nat, k: Nat, i: Nat) -> Real:
         … (509 more lines like those above)
                                                                keep60 = min(d60, 3 + sum(1 if tol60 < a60(3 + n) else 0 for n in range(d60 - 3)))
                                                                return 0 if leaf(o, p60(0, 0, 0) + (e60 + sum(a60(3 + n) for n in range(d60 - 3))), p60(1, 0, 0), p60(0, 1, 0), p60(0, 0, 1), p60(2, 0, 0), p60(0, 2, 0), p60(0, 0, 2), p60(1, 1, 0), p60(1, 0, 1), p60(0, 1, 1), x60, y60, z60, u60, v60, w60) == 0 else fail(x60, y60, z60)
                                                               def split60(t: Nat, d: Nat, e: Real, x: Real, y: Real, z: Real, u: Real, v: Real, w: Real) -> Nat:
                                                                return sum(0 if needed(o, t, b, x, y, z, u, v, w) == 0 else half60(b, t + 1, d, e, y, z, x if b == 2 else middle(b, x, u), v, w, u if b == 2 else u / 2) for b in range(3))
                                                               return 0 if leaf(o, p59(0, 0, 0) + (e59 + sum(a59(3 + n) for n in range(d59 - 3))), p59(1, 0, 0), p59(0, 1, 0), p59(0, 0, 1), p59(2, 0, 0), p59(0, 2, 0), p59(0, 0, 2), p59(1, 1, 0), p59(1, 0, 1), p59(0, 1, 1), x59, y59, z59, u59, v59, w59) == 0 else split60(t59, keep59, e59 + sum(a59(keep59 + n) for n in range(d59 - keep59)), x59, y59, z59, u59, v59, w59)
                                                              def split59(t: Nat, d: Nat, e: Real, x: Real, y: Real, z: Real, u: Real, v: Real, w: Real) -> Nat:
                                                               return sum(0 if needed(o, t, b, x, y, z, u, v, w) == 0 else half59(b, t + 1, d, e, y, z, x if b == 2 else middle(b, x, u), v, w, u if b == 2 else u / 2) for b in range(3))
                                                              return 0 if leaf(o, p58(0, 0, 0) + (e58 + sum(a58(3 + n) for n in range(d58 - 3))), p58(1, 0, 0), p58(0, 1, 0), p58(0, 0, 1), p58(2, 0, 0), p58(0, 2, 0), p58(0, 0, 2), p58(1, 1, 0), p58(1, 0, 1), p58(0, 1, 1), x58, y58, z58, u58, v58, w58) == 0 else split59(t58, keep58, e58 + sum(a58(keep58 + n) for n in range(d58 - keep58)), x58, y58, z58, u58, v58, w58)
                                                             def split58(t: Nat, d: Nat, e: Real, x: Real, y: Real, z: Real, u: Real, v: Real, w: Real) -> Nat:
                                                              return sum(0 if needed(o, t, b, x, y, z, u, v, w) == 0 else half58(b, t + 1, d, e, y, z, x if b == 2 else middle(b, x, u), v, w, u if b == 2 else u / 2) for b in range(3))
                                                             return 0 if leaf(o, p57(0, 0, 0) + (e57 + sum(a57(3 + n) for n in range(d57 - 3))), p57(1, 0, 0), p57(0, 1, 0), p57(0, 0, 1), p57(2, 0, 0), p57(0, 2, 0), p57(0, 0, 2), p57(1, 1, 0), p57(1, 0, 1), p57(0, 1, 1), x57, y57, z57, u57, v57, w57) == 0 else split58(t57, keep57, e57 + sum(a57(keep57 + n) for n in range(d57 - keep57)), x57, y57, z57, u57, v57, w57)
                                                            def split57(t: Nat, d: Nat, e: Real, x: Real, y: Real, z: Real, u: Real, v: Real, w: Real) -> Nat:
                                                             return sum(0 if needed(o, t, b, x, y, z, u, v, w) == 0 else half57(b, t + 1, d, e, y, z, x if b == 2 else middle(b, x, u), v, w, u if b == 2 else u / 2) for b in range(3))
                                                            return 0 if leaf(o, p56(0, 0, 0) + (e56 + sum(a56(3 + n) for n in range(d56 - 3))), p56(1, 0, 0), p56(0, 1, 0), p56(0, 0, 1), p56(2, 0, 0), p56(0, 2, 0), p56(0, 0, 2), p56(1, 1, 0), p56(1, 0, 1), p56(0, 1, 1), x56, y56, z56, u56, v56, w56) == 0 else split57(t56, keep56, e56 + sum(a56(keep56 + n) for n in range(d56 - keep56)), x56, y56, z56, u56, v56, w56)
                                                           … (166 more lines like those above)
     return sum(0 if needed(o, t, b, x, y, z, u, v, w) == 0 else half1(b, t + 1, d, e, y, z, x if b == 2 else middle(b, x, u), v, w, u if b == 2 else u / 2) for b in range(3))
    return split1(0, d0, 0, x0, y0, z0, u0, v0, w0)

def centre(s: Nat) -> Real:
    return (cut(s + 1) ** 2 + cut(s) ** 2) / 2

def radius(s: Nat) -> Real:
    return (cut(s + 1) ** 2 - cut(s) ** 2) / 2

def job(s1: Nat, s2: Nat, s3: Nat) -> Nat:
    return 0 if inside <= s2 or meets(centre(s1), centre(s2), centre(s3), radius(s1), radius(s2), radius(s3)) == 0 else box(0, deg, s1, s2, s3, centre(s1), centre(s2), centre(s3), radius(s1), radius(s2), radius(s3))

whole = 2 + 1 / 1073741824

def sphere(a: Nat, b: Nat, c: Nat) -> Nat:
    return 0 if sum(abs(F(a, b, c, i, j, n - i - j)) for n in range(dh) for i in range(n + 1) for j in range(n + 1 - i)) <= 0 else box(1, dh, a, b, c, 2, 2, 2, whole, whole, whole)

assert all(sphere(s // nc // nc, s // nc % nc, s % nc) == 0 for s in range(nc * nc * nc))
assert all(job(s // cells // cells, s // cells % cells, s % cells) == 0 for s in range(cells * cells * cells))
```

The certificate's arrays, by value or by size: cut: 22; expo: 42; offs: 23; weightw: 42 × 5; psiw: 50 × 23 × 41 × 5; huw: 2 × 41 × 5; hubw: 4 × 21 × 48 × 4 × 21 × 2; rootw: 4 × 4 × 2 × 43 × 2; fitw: 11 × 3 × 43 × 4 × 19 × 3; bern: 11 × 3 × 4; hub0: 4 × 48 × 4; crowd: 43 × 4 × 4; crowd0 = [3.69015904890373e-07, -1.2136253677120448e-06, 3.7400165285138576e-06, 0.1581388988564317]; size = [81, 50, 23, 42, 5, 120, 4, 21, 48, 19, 11, 14, 21]; setting: 11.

The calls to `show` printed:

```text
[-0.8967981675060729984834973 +/- 2.13e-26]
```

## Proof

Comments that start with `-->` or `/->` are Lean's own output: what is new in the first goal and its hypotheses before the next tactic, apart from very long entries. In them, … is a subterm that hasn't changed since that goal or hypothesis was last shown.

```lean
/-! ## From the energy to a short-range potential

We work in units of cells. A positive definite part of the pair energy is dropped, and the walls cost `o(n³)`. -/
namespace Jellium
noncomputable section
open MeasureTheory Real Set Filter Topology

abbrev V := Fin 3 → ℝ
def emb (t : V) : Space := ∑ k, t k • edge k
def d2 (t : V) : ℝ := side ^ 2 * ∑ k, t k ^ 2
def cube (n : ℕ) : Set V := Icc 0 (fun _ => n)
def gmass (t : ℝ) : ℝ := √(π / t) ^ 3

lemma side_pos : 0 < side := by unfold side; /-> ⊢ 0 < (4 * π / 3) ^ (1 / 3) -/ positivity
lemma side_cube : side ^ 3 = 4 * π / 3 := by
  unfold side; rw [← rpow_natCast, ← rpow_mul (by positivity)]; /-> ⊢ (4 * π / 3) ^ (1 / 3 * ↑3) = 4 * π / 3 -/ norm_num
lemma side_sq : side ^ 2 ≤ 3 := by
  have : side ≤ 1.7 := le_of_pow_le_pow_left₀ (n := 3) (by norm_num) (by norm_num)
    (by rw [side_cube]; /-> ⊢ 4 * π / 3 ≤ 1.7 ^ 3 -/ linarith [pi_lt_d2])
  nlinarith [side_pos]
lemma emb_apply (t : V) (k) : emb t k = side * t k := by
  fin_cases k <;> simp [emb, edge, Fin.sum_univ_three, mul_comm]
lemma emb_sub (a b : V) : emb a - emb b = emb (a - b) := by
  ext k; /-> k : Fin 3  ⊢ (emb a - emb b).ofLp k = (emb (a - b)).ofLp k -/ simp [emb_apply, mul_sub]
lemma norm_emb (t : V) : ‖emb t‖ ^ 2 = d2 t := by
  simp [EuclideanSpace.norm_sq_eq, emb_apply, d2, Finset.mul_sum, mul_pow]
lemma d2_nonneg (t : V) : 0 ≤ d2 t := by unfold d2; /-> ⊢ 0 ≤ side ^ 2 * ∑ k, t k ^ 2 -/ positivity
@[simp] lemma d2_zero : d2 0 = 0 := by simp [d2]
lemma d2_comm (a b : V) : d2 (a - b) = d2 (b - a) := by
  simp only [d2, Fin.sum_univ_three, Pi.sub_apply]; /-> ⊢ side ^ 2 * ((a 0 - b 0) ^ 2 + (a 1 - b 1) ^ 2 + (a 2 - b 2) ^ 2) = side ^ 2 * ((b 0 - a 0) ^ 2 + (b 1 - a 1) ^ 2 + (b 2 - a 2) ^ 2) -/ ring
lemma d2_pos {t : V} (h : t ≠ 0) : 0 < d2 t := by
  obtain ⟨k, hk⟩ := Function.ne_iff.1 h
  --> k : Fin 3;  hk : t k ≠ 0 k
  have : t k ≠ 0 := hk
  exact mul_pos (pow_pos side_pos 2) (Finset.sum_pos' (fun _ _ => sq_nonneg _) ⟨k, by simp, by positivity⟩)
@[fun_prop] lemma d2_cont : Continuous d2 := by unfold d2; /-> ⊢ Continuous fun t => side ^ 2 * ∑ k, t k ^ 2 -/ fun_prop
@[fun_prop] lemma emb_cont : Continuous emb := by unfold emb; fun_prop
lemma pair_emb (t : V) : pair (emb t) = d2 t ^ (-(power / 2)) := by
  rw [← norm_emb, ← rpow_natCast, ← rpow_mul (norm_nonneg _), pair, one_div, ← rpow_neg (norm_nonneg _)]
  --> ⊢ ‖emb t‖ ^ (-power) = ‖emb t‖ ^ (↑2 * -(power / 2))
  congr 1; push_cast; /-> ⊢ -power = 2 * -(power / 2) -/ ring

instance (n : ℕ) : IsFiniteMeasure (volume.restrict (cube n)) :=
  isFiniteMeasure_restrict.2 isCompact_Icc.measure_ne_top

def pot (n : ℕ) (g : V → ℝ) (x : V) : ℝ := ∫ t in cube n, g (x - t)
/-- Twice the energy with the kernel `g`, including each charge's own. -/
def form {N : ℕ} (n : ℕ) (x : Fin N → V) (g : V → ℝ) : ℝ :=
  ∑ i, ∑ j, g (x i - x j) - 2 * ∑ i, pot n g (x i) + ∫ t in cube n, pot n g t

lemma pot_meas {g : V → ℝ} (h : Measurable g) (n) : StronglyMeasurable (pot n g) :=
  StronglyMeasurable.integral_prod_right' (f := fun p : V × V => g (p.1 - p.2))
    (h.comp (by fun_prop)).stronglyMeasurable

structure Nice (n : ℕ) (g : V → ℝ) : Prop where
  one : ∀ x, Integrable (fun t => g (x - t)) (volume.restrict (cube n))
  two : Integrable (pot n g) (volume.restrict (cube n))

lemma pot_add {n f g} (hf : Nice n f) (hg : Nice n g) : pot n (f + g) = pot n f + pot n g :=
  funext fun x => integral_add (hf.one x) (hg.one x)
lemma Nice.add {n f g} (hf : Nice n f) (hg : Nice n g) : Nice n (f + g) :=
  ⟨fun x => (hf.one x).add (hg.one x), by rw [pot_add hf hg]; /-> ⊢ Integrable (pot n f + pot n g) (volume.restrict (cube n)) -/ exact hf.two.add hg.two⟩
lemma form_add {N n f g} (x : Fin N → V) (hf : Nice n f) (hg : Nice n g) :
    form n x (f + g) = form n x f + form n x g := by
  simp only [form, pot_add hf hg, Pi.add_apply, Finset.sum_add_distrib, integral_add hf.two hg.two]; /-> ⊢ ∑ x_1, ∑ x_2, f (x x_1 - x x_2) + ∑ x_1, ∑ x_2, g (x x_1 - x x_2) - 2 * (∑ x_1, pot n f (x x_1) + ∑ x_1, pot n g (x x_1)) + ((∫ (a : V) in cube n, pot n f a) + ∫ (a : V) in cube n, pot n g a) = (∑ x_1, ∑ x_2, f (x x_1 - x x_2) - 2 * ∑ x_1, pot n f (x x_1) + ∫ (a : V) in cube n, pot n f a) + (∑ x_1, ∑ x_2, g (x x_1 - x x_2) - 2 * ∑ x_1, pot n g (x x_1) + ∫ (a : V) in cube n, pot n g a) -/ ring

lemma nice_of_bound {g : V → ℝ} (h : Measurable g) {C} (hC : ∀ x, ‖g x‖ ≤ C) (n) : Nice n g :=
  ⟨fun x => .of_bound (h.comp (by fun_prop)).aestronglyMeasurable C (ae_of_all _ fun _ => hC _),
    .of_bound (pot_meas h n).aestronglyMeasurable _ (ae_of_all _ fun _ =>
      norm_integral_le_of_norm_le_const (ae_of_all _ fun _ => hC _))⟩

lemma part_le {g : V → ℝ} (h : Integrable g) {S U : Set V} (hS : MeasurableSet S) (hU : MeasurableSet U) (x : V)
    (H : ∀ t ∈ S, x - t ∈ U) : |∫ t in S, g (x - t)| ≤ ∫ t in U, |g t| := by
  rw [← integral_indicator hS, ← integral_indicator hU, ← integral_sub_left_eq_self (U.indicator _) volume x]
  --> ⊢ |∫ (x_1 : V), S.indicator (fun t => g (x - t)) x_1 ∂volume| ≤ ∫ (x_1 : V), U.indicator (fun t => |g t|) (x - x_1)
  refine norm_integral_le_of_norm_le (G := ℝ) ((h.abs.indicator hU).comp_sub_left x) (ae_of_all _ fun t => ?_)
  --> t : V  ⊢ ‖S.indicator (fun t => g (x - t)) t‖ ≤ U.indicator (fun t => |g t|) (x - t)
  by_cases ht : t ∈ S
  --> ht : t ∈ S
  · simp [ht, H t ht]
  --> ht : t ∉ S
  · simpa [ht] using indicator_nonneg (fun _ _ => abs_nonneg _) _

lemma pot_le {g : V → ℝ} (h : Integrable g) (n x) : |pot n g x| ≤ ∫ t, |g t| := by
  have := part_le h (S := cube n) measurableSet_Icc .univ x (by simp)
  --> this : |∫ (t : V) in cube n, g (x - t)| ≤ ∫ (t : V) in univ, |g t|
  rwa [Measure.restrict_univ] at this

lemma nice_of_int {g : V → ℝ} (h : Measurable g) (hi : Integrable g) (n) : Nice n g :=
  ⟨fun x => (hi.comp_sub_left x).restrict,
    .of_bound (pot_meas h n).aestronglyMeasurable _ (ae_of_all _ (pot_le hi n))⟩

structure PD (g : V → ℝ) : Prop where
  meas : Measurable g
  nice : ∀ n, Nice n g
  pos : ∀ N n (x : Fin N → V), 0 ≤ form n x g

lemma form_mul {N} (n) (x : Fin N → V) (c : ℝ) (g : V → ℝ) : form n x (fun t => c * g t) = c * form n x g := by
  simp only [form, pot, integral_const_mul, ← Finset.mul_sum]; /-> ⊢ c * ∑ i, ∑ i_1, g (x i - x i_1) - 2 * (c * ∑ i, ∫ (a : V) in cube n, g (x i - a)) + c * ∫ (a : V) (a_1 : V) in cube n, g (a - a_1) = c * ((∑ i, ∑ j, g (x i - x j) - 2 * ∑ i, ∫ (t : V) in cube n, g (x i - t)) + ∫ (t : V) (t_1 : V) in cube n, g (t - t_1)) -/ ring

lemma mix_swap {W : Type} [MeasurableSpace W] {m : Measure W} [SFinite m] {w : W → ℝ} (hw : Integrable w m)
    {k : W → V → ℝ} (hk : Measurable fun p : W × V => k p.1 p.2) {C} (hC : ∀ a t, ‖k a t‖ ≤ C) (n) :
    Integrable (fun a => w a * ∫ t in cube n, k a t) m ∧
      ∫ t in cube n, ∫ a, w a * k a t ∂m = ∫ a, (w a * ∫ t in cube n, k a t) ∂m := by
  have : Integrable (Function.uncurry fun a t => w a * k a t) (m.prod (volume.restrict (cube n))) :=
    (hw.comp_fst _).mul_bdd hk.aestronglyMeasurable (ae_of_all _ fun p => hC _ _)
  simp only [← integral_const_mul]
  --> ⊢ Integrable (fun a => ∫ (a_1 : V) in cube n, w a * k a a_1) m ∧ … = ∫ (a : W), ∫ (a_1 : V) in cube n, w a * k a a_1 ∂m
  exact ⟨this.integral_prod_left, (integral_integral_swap this).symm⟩

/-- A mixture of positive definite kernels is positive definite. -/
lemma mix {W : Type} [MeasurableSpace W] {m : Measure W} [SFinite m] {w : W → ℝ} (hw : Integrable w m)
    {p : W → Prop} (hm : Measurable w) (h0 : ∀ᵐ a ∂m, 0 ≤ w a ∧ p a) {k : W → V → ℝ} (hk : Measurable fun p : W × V => k p.1 p.2)
    (hC : ∀ a t, ‖k a t‖ ≤ 1) (hp : ∀ a, p a → ∀ N n (x : Fin N → V), 0 ≤ form n x (k a)) :
    PD fun t => ∫ a, w a * k a t ∂m := by
  have M : Measurable fun t => ∫ a, w a * k a t ∂m :=
    (StronglyMeasurable.integral_prod_left' (f := fun p : W × V => w p.1 * k p.1 p.2)
      ((hm.comp measurable_fst).mul hk).stronglyMeasurable).measurable
  refine ⟨M, nice_of_bound M fun t => norm_integral_le_of_norm_le hw.norm (ae_of_all _ fun a => ?_), fun N n x => ?_⟩
  --> t : V;  a : W  ⊢ ‖w a * k a t‖ ≤ ‖w a‖
  · rw [norm_mul]; /-> ⊢ ‖w a‖ * ‖k a t‖ ≤ ‖w a‖ -/ exact mul_le_of_le_one_right (norm_nonneg _) (hC _ _)
  --> N n : ℕ;  x : Fin N → V  ⊢ 0 ≤ form n x fun t => ∫ (a : W), w a * k a t ∂m
  have A (t) : Integrable (fun a => w a * k a t) m :=
    hw.mul_bdd (hk.comp (measurable_id.prodMk measurable_const)).aestronglyMeasurable (ae_of_all _ fun _ => hC _ _)
  have B (y : V) : Integrable (fun a => w a * pot n (k a) y) m ∧
      pot n (fun t => ∫ a, w a * k a t ∂m) y = ∫ a, w a * pot n (k a) y ∂m :=
    mix_swap hw (k := fun a t => k a (y - t)) (hk.comp (f := fun p : W × V => (p.1, y - p.2)) (by fun_prop))
      (fun _ _ => hC _ _) n
  have C := mix_swap hw (k := fun a t => pot n (k a) t)
    (StronglyMeasurable.integral_prod_right' (f := fun p : (W × V) × V => k p.1.1 (p.1.2 - p.2))
      (hk.comp (f := fun p : (W × V) × V => (p.1.1, p.1.2 - p.2)) (by fun_prop)).stronglyMeasurable).measurable
    (fun _ _ => norm_integral_le_of_norm_le_const (ae_of_all _ fun _ => hC _ _)) n
  --> C : Integrable (fun a => w a * ∫ (t : V) in cube n, pot n (k a) t) m ∧ ∫ (t : V) in cube n, ∫ (a : W), w a * pot n (k a) t ∂m = ∫ (a : W), w a * ∫ (t : V) in cube n, pot n (k a) t ∂m
  have A1 (i) := integrable_finsetSum Finset.univ fun j _ => A (x i - x j)
  --> A1 : ∀ (i : Fin N), Integrable (fun a => ∑ i_1, w a * k a (x i - x i_1)) m
  have A2 := integrable_finsetSum Finset.univ fun i _ => A1 i
  --> A2 : Integrable (fun a => ∑ i, ∑ i_1, w a * k a (x i - x i_1)) m
  have B1 := (integrable_finsetSum Finset.univ fun i _ => (B (x i)).1).const_mul 2
  --> B1 : Integrable (fun x_1 => 2 * ∑ i, w x_1 * pot n (k x_1) (x i)) m
  simp only [form, (B _).2, C.2, ← integral_finsetSum _ fun j _ => A _]
  --> ⊢ 0 ≤ ∑ x_1, ∫ (a : W), ∑ i, w a * k a (x x_1 - x i) ∂m - 2 * ∑ x_1, ∫ (a : W), w a * pot n (k a) (x x_1) ∂m + ∫ (a : W), w a * ∫ (t : V) in cube n, pot n (k a) t ∂m
  rw [← integral_finsetSum _ fun i _ => A1 i, ← integral_finsetSum _ fun i _ => (B _).1, ← integral_const_mul,
    ← integral_sub A2 B1, ← integral_add (by exact A2.sub B1) C.1]
  --> ⊢ 0 ≤ ∫ (a : W), ∑ i, ∑ i_1, w a * k a (x i - x i_1) - 2 * ∑ i, w a * pot n (k a) (x i) + … ∂m
  refine integral_nonneg_of_ae (h0.mono fun a ha => (mul_nonneg ha.1 (hp a ha.2 N n x)).trans_eq ?_)
  --> a : W;  ha : 0 ≤ w a ∧ p a  ⊢ w a * form n x (k a) = (fun a => …) a
  simp only [form, ← Finset.mul_sum]; /-> ⊢ w a * (∑ i, ∑ j, k a (x i - x j) - 2 * ∑ i, pot n (k a) (x i) + ∫ (t : V) in cube n, pot n (k a) t) = w a * ∑ i, ∑ i_1, k a (x i - x i_1) - 2 * (w a * ∑ i, pot n (k a) (x i)) + … -/ ring

lemma form_cos {N} (n) (x : Fin N → V) (k : Space) : 0 ≤ form n x fun t => cos (inner ℝ (emb t) k) := by
  let c (t : V) := cos (inner ℝ (emb t) k)
  let s (t : V) := sin (inner ℝ (emb t) k)
  have E (a b : V) : cos (inner ℝ (emb (a - b)) k) = c a * c b + s a * s b := by
    rw [← emb_sub, inner_sub_left, cos_sub]
  have hc : Integrable c (volume.restrict (cube n)) := Continuous.integrableOn_Icc (by fun_prop)
  have hs : Integrable s (volume.restrict (cube n)) := Continuous.integrableOn_Icc (by fun_prop)
  simp only [form, pot, E, integral_add (hc.const_mul _) (hs.const_mul _), integral_const_mul,
    integral_add (hc.mul_const _) (hs.mul_const _), integral_mul_const, Finset.sum_add_distrib,
    ← Finset.mul_sum, ← Finset.sum_mul]
  --> ⊢ 0 ≤ (∑ i, c (x i)) * ∑ i, c (x i) + (∑ i, s (x i)) * ∑ i, s (x i) - 2 * (((∑ i, c (x i)) * ∫ (a : V) in cube n, c a) + (∑ i, s (x i)) * ∫ (a : V) in cube n, s a) + (((∫ (a : V) in cube n, c a) * ∫ (a : V) in cube n, c a) + (∫ (a : V) in cube n, s a) * ∫ (a : V) in cube n, s a)
  nlinarith [sq_nonneg (∑ i, c (x i) - ∫ t in cube n, c t), sq_nonneg (∑ i, s (x i) - ∫ t in cube n, s t)]

lemma gmass_eq {t : ℝ} (h : 0 < t) : gmass t = (π / t) ^ (3 / 2 : ℝ) := by
  rw [gmass, sqrt_eq_rpow, ← rpow_natCast, ← rpow_mul (by positivity)]; norm_num

lemma gauss_cos {b : ℝ} (h : 0 < b) (w : Space) : Integrable (fun k : Space => exp (-b * ‖k‖ ^ 2) * cos (inner ℝ w k)) ∧
    ∫ k : Space, exp (-b * ‖k‖ ^ 2) * cos (inner ℝ w k) = gmass b * exp (-‖w‖ ^ 2 / (4 * b)) := by
  have A := GaussianFourier.integrable_cexp_neg_mul_sq_norm_add (b := b) (by simpa) Complex.I w
  --> A : Integrable (fun v => Complex.exp (-↑b * ↑‖v‖ ^ 2 + Complex.I * ↑(inner ℝ w v))) volume
  have B := GaussianFourier.integral_cexp_neg_mul_sq_norm_add (b := b) (by simpa) Complex.I w
  --> B : ∫ (v : Space), Complex.exp (-↑b * ↑‖v‖ ^ 2 + Complex.I * ↑(inner ℝ w v)) = (↑π / ↑b) ^ (↑(Module.finrank ℝ Space) / 2) * Complex.exp (Complex.I ^ 2 * ↑‖w‖ ^ 2 / (4 * ↑b))
  have E (k : Space) : exp (-b * ‖k‖ ^ 2) * cos (inner ℝ w k) =
      RCLike.re (Complex.exp (-b * ‖k‖ ^ 2 + Complex.I * (inner ℝ w k : ℝ))) := by
    simp [Complex.exp_re, sq]
  simp only [E]
  --> ⊢ Integrable (fun k => RCLike.re (Complex.exp (-↑b * ↑‖k‖ ^ 2 + Complex.I * ↑(inner ℝ w k)))) volume ∧ ∫ (k : Space), RCLike.re (Complex.exp (-↑b * ↑‖k‖ ^ 2 + Complex.I * ↑(inner ℝ w k))) = gmass b * rexp (-‖w‖ ^ 2 / (4 * b))
  refine ⟨A.re, ?_⟩
  --> ⊢ ∫ (k : Space), RCLike.re (Complex.exp (-↑b * ↑‖k‖ ^ 2 + Complex.I * ↑(inner ℝ w k))) = gmass b * rexp (-‖w‖ ^ 2 / (4 * b))
  rw [integral_re A, B, gmass_eq h, ← Complex.ofReal_re (_ * exp _), Complex.ofReal_mul, Complex.ofReal_cpow (by positivity)]
  --> ⊢ RCLike.re ((↑π / ↑b) ^ (↑(Module.finrank ℝ Space) / 2) * Complex.exp (Complex.I ^ 2 * ↑‖w‖ ^ 2 / (4 * ↑b))) = (↑(π / b) ^ ↑(3 / 2) * ↑(rexp (-‖w‖ ^ 2 / (4 * b)))).re
  show Complex.re _ = _
  --> ⊢ ((↑π / ↑b) ^ (↑(Module.finrank ℝ Space) / 2) * Complex.exp (Complex.I ^ 2 * ↑‖w‖ ^ 2 / (4 * ↑b))).re = (↑(π / b) ^ ↑(3 / 2) * ↑(rexp (-‖w‖ ^ 2 / (4 * b)))).re
  congr 1; /-> ⊢ … * … = ↑(π / b) ^ ↑(3 / 2) * ↑(rexp (-‖w‖ ^ 2 / (4 * b))) -/ simp

/-- A sum of Gaussians with a nonnegative Fourier transform. -/
lemma pd_sum (m : ℕ) (c t : ℕ → ℝ) (ht : ∀ j < m, 0 < t j)
    (h : ∀ y, 0 < y → 0 ≤ ∑ j ∈ Finset.range m, c j * gmass (t j) * exp (-(1 / (4 * t j)) * y)) :
    PD fun x => ∑ j ∈ Finset.range m, c j * exp (-t j * d2 x) := by
  have G (j) (hj : j ∈ Finset.range m) := gauss_cos (b := 1 / (4 * t j))
    (by have := ht j (by simpa using hj); /-> j : ℕ;  hj : j ∈ Finset.range m;  this : 0 < t j  ⊢ 0 < 1 / (4 * t j) -/ positivity)
  --> G : ∀ j ∈ Finset.range m, ∀ (w : Space), Integrable (fun k => rexp (-(1 / (4 * t j)) * ‖k‖ ^ 2) * cos (inner ℝ w k)) volume ∧ ∫ (k : Space), rexp (-(1 / (4 * t j)) * ‖k‖ ^ 2) * cos (inner ℝ w k) = gmass (1 / (4 * t j)) * rexp (-‖w‖ ^ 2 / (4 * (1 / (4 * t j))))
  have := mix (W := Space) (m := volume) (p := fun _ => True) (k := fun k x => cos (inner ℝ (emb x) k))
    (w := fun k => ∑ j ∈ Finset.range m, c j * gmass (t j) / (2 * π) ^ 3 * exp (-(1 / (4 * t j)) * ‖k‖ ^ 2))
    (integrable_finsetSum _ fun j hj => Integrable.const_mul (by simpa using (G j hj 0).1) _) (by fun_prop)
    ((Measure.ae_ne volume 0).mono fun k hk => ⟨by
      --> k : Space;  hk : k ≠ 0
      --> ⊢ 0 ≤ ∑ j ∈ Finset.range m, c j * gmass (t j) / (2 * π) ^ 3 * rexp (-(1 / (4 * t j)) * ‖k‖ ^ 2)
      simp only [div_mul_eq_mul_div _ ((2 * π) ^ 3), ← Finset.sum_div]
      --> ⊢ 0 ≤ (∑ i ∈ Finset.range m, c i * gmass (t i) * rexp (-(1 / (4 * t i)) * ‖k‖ ^ 2)) / (2 * π) ^ 3
      exact div_nonneg (h _ (by positivity)) (by positivity), trivial⟩)
    (Continuous.measurable (by fun_prop)) (fun _ _ => abs_cos_le_one _) (fun k _ N n x => form_cos n x k)
  --> this : PD fun t_1 => ∫ (a : Space), (∑ j ∈ Finset.range m, c j * gmass (t j) / (2 * π) ^ 3 * rexp (-(1 / (4 * t j)) * ‖a‖ ^ 2)) * cos (inner ℝ (emb t_1) a)
  convert this using 2 with x
  --> x : V
  --> ⊢ … = ∫ (a : Space), (∑ j ∈ Finset.range m, c j * gmass (t j) / (2 * π) ^ 3 * rexp (-(1 / (4 * t j)) * ‖a‖ ^ 2)) * cos (inner ℝ (emb x) a)
  simp only [Finset.sum_mul, mul_assoc _ (exp _)]
  --> ⊢ … = ∫ (a : Space), ∑ x_1 ∈ Finset.range m, c x_1 * gmass (t x_1) / (2 * π) ^ 3 * (rexp (-(1 / (4 * t x_1)) * ‖a‖ ^ 2) * cos (inner ℝ (emb x) a))
  rw [integral_finsetSum _ fun j hj => (G j hj _).1.const_mul _]
  --> ⊢ … = ∑ i ∈ Finset.range m, ∫ (a : Space), c i * gmass (t i) / (2 * π) ^ 3 * (rexp (-(1 / (4 * t i)) * ‖a‖ ^ 2) * cos (inner ℝ (emb x) a))
  refine Finset.sum_congr rfl fun j hj => ?_
  --> j : ℕ;  hj : j ∈ Finset.range m
  --> ⊢ c j * rexp (-t j * d2 x) = ∫ (a : Space), c j * gmass (t j) / (2 * π) ^ 3 * (rexp (-(1 / (4 * t j)) * ‖a‖ ^ 2) * cos (inner ℝ (emb x) a))
  have := ht j (by simpa using hj)
  --> this : 0 < t j
  have E : gmass (t j) * gmass (1 / (4 * t j)) = (2 * π) ^ 3 := by
    rw [gmass, gmass, ← mul_pow, ← sqrt_mul (by positivity), ← sqrt_sq (x := 2 * π) (by positivity)]
    --> ⊢ √(π / t j * (π / (1 / (4 * t j)))) ^ 3 = √((2 * π) ^ 2) ^ 3
    congr 2; field_simp; /-> ⊢ 4 = 2 ^ 2 -/ norm_num
  rw [integral_const_mul, (G j hj _).2, norm_emb, show -d2 x / (4 * (1 / (4 * t j))) = -t j * d2 x by field_simp,
    div_mul_eq_mul_div, eq_div_iff (by positivity), ← E]
  --> ⊢ c j * rexp (-t j * d2 x) * (gmass (t j) * gmass (1 / (4 * t j))) = c j * gmass (t j) * (gmass (1 / (4 * t j)) * rexp (-t j * d2 x))
  ring

def long (σ α A : ℝ) : ℝ := ∫ t in Ioc 0 α, t ^ (σ - 1) * exp (-t * A)

lemma int_rpow {σ α : ℝ} (hσ : 0 < σ) (hα : 0 < α) :
    IntegrableOn (fun t : ℝ => t ^ (σ - 1)) (Ioc 0 α) ∧ ∫ t in Ioc 0 α, t ^ (σ - 1) = α ^ σ / σ := by
  refine ⟨(intervalIntegral.intervalIntegrable_rpow' (by linarith)).1, ?_⟩
  --> ⊢ ∫ (t : ℝ) in Ioc 0 α, t ^ (σ - 1) = α ^ σ / σ
  rw [← intervalIntegral.integral_of_le hα.le, integral_rpow (Or.inl (by linarith))]
  --> ⊢ (α ^ (σ - 1 + 1) - 0 ^ (σ - 1 + 1)) / (σ - 1 + 1) = α ^ σ / σ
  simp [hσ.ne']

lemma pd_long {σ α κ : ℝ} (hσ : 0 < σ) (hα : 0 < α) (hκ : 0 ≤ κ) : PD fun x => κ * long σ α (d2 x) := by
  have := mix (m := volume.restrict (Ioc 0 α)) (p := fun t => 0 < t) (k := fun t x => exp (-|t| * d2 x))
    (Integrable.const_mul (int_rpow hσ hα).1 κ) (by fun_prop)
    ((ae_restrict_mem measurableSet_Ioc).mono fun t ht => ⟨by have := ht.1; positivity, ht.1⟩)
    (Continuous.measurable (by fun_prop))
    (fun t x => by simpa using mul_nonneg (abs_nonneg t) (d2_nonneg x))
    (fun t ht => by
      --> t : ℝ;  ht : 0 < t  ⊢ ∀ (N n : ℕ) (x : Fin N → V), 0 ≤ form n x fun x => rexp (-|t| * d2 x)
      simpa using (pd_sum 1 (fun _ => 1) (fun _ => |t|) (fun _ _ => by positivity)
        (fun _ _ => by unfold gmass; positivity)).pos)
  --> this : PD fun t => ∫ (a : ℝ) in Ioc 0 α, κ * a ^ (σ - 1) * rexp (-|a| * d2 t)
  convert this using 2 with x
  --> x : V  ⊢ κ * long σ α (d2 x) = ∫ (a : ℝ) in Ioc 0 α, κ * a ^ (σ - 1) * rexp (-|a| * d2 x)
  rw [long, ← integral_const_mul]
  --> ⊢ ∫ (a : ℝ) in Ioc 0 α, κ * (a ^ (σ - 1) * rexp (-a * d2 x)) = …
  exact setIntegral_congr_fun measurableSet_Ioc fun t ht => by simp [abs_of_pos ht.1, mul_assoc]

lemma int_gauss {t : ℝ} (h : 0 < t) :
    Integrable (fun x : V => exp (-t * d2 x)) ∧ ∫ x : V, exp (-t * d2 x) = 3 / (4 * π) * gmass t := by
  have hs := side_pos
  --> hs : 0 < side
  have : ∫ x : V, exp (-t * d2 x) = 3 / (4 * π) * gmass t := by
    have E (x : V) : exp (-t * d2 x) = ∏ k, exp (-(t * side ^ 2) * x k ^ 2) := by
      rw [← exp_sum, ← Finset.mul_sum, d2]; congr 1; /-> ⊢ -t * (side ^ 2 * ∑ k, x k ^ 2) = -(t * side ^ 2) * ∑ i, x i ^ 2 -/ ring
    simp only [E]
    --> ⊢ ∫ (x : V), ∏ k, rexp (-(t * side ^ 2) * x k ^ 2) = 3 / (4 * π) * gmass t
    rw [integral_fintype_prod_volume_eq_pow (fun y : ℝ => exp (-(t * side ^ 2) * y ^ 2)), integral_gaussian,
      ← div_div, sqrt_div' _ (sq_nonneg _), sqrt_sq hs.le, Fintype.card_fin, div_pow, side_cube, gmass]
    --> ⊢ √(π / t) ^ 3 / (4 * π / 3) = 3 / (4 * π) * √(π / t) ^ 3
    field_simp
  exact ⟨.of_integral_ne_zero (by rw [this, gmass]; positivity), this⟩

lemma split_gamma {σ α A : ℝ} (hσ : 0 < σ) (hα : 0 < α) (hA : 0 < A) :
    Gamma σ * A ^ (-σ) - long σ α A = ∫ t in Ioi α, t ^ (σ - 1) * exp (-t * A) := by
  have E : ∫ t in Ioi 0, t ^ (σ - 1) * exp (-t * A) = Gamma σ * A ^ (-σ) := by
    simp only [mul_neg, mul_comm _ A]
    --> ⊢ ∫ (t : ℝ) in Ioi 0, t ^ (σ - 1) * rexp (-(A * t)) = Gamma σ * A ^ (-σ)
    rw [integral_rpow_mul_exp_neg_mul_Ioi hσ hA, one_div, inv_rpow hA.le, rpow_neg hA.le, mul_comm]
  have I : IntegrableOn (fun t => t ^ (σ - 1) * exp (-t * A)) (Ioi 0) :=
    Integrable.of_integral_ne_zero (by rw [E]; /-> ⊢ Gamma σ * A ^ (-σ) ≠ 0 -/ positivity)
  rw [← E, ← Ioc_union_Ioi_eq_Ioi hα.le, setIntegral_union Ioc_disjoint_Ioi_same measurableSet_Ioi
    (I.mono_set Ioc_subset_Ioi_self) (I.mono_set (Ioi_subset_Ioi hα.le)), long]
  --> ⊢ ((∫ (x : ℝ) in Ioc 0 α, x ^ (σ - 1) * rexp (-x * A)) + ∫ (x : ℝ) in Ioi α, x ^ (σ - 1) * rexp (-x * A)) - ∫ (t : ℝ) in Ioc 0 α, t ^ (σ - 1) * rexp (-t * A) = …
  ring

lemma int_short {σ α : ℝ} (hσ : 0 < σ) (h3 : σ < 3 / 2) (hα : 0 < α) :
    Integrable (fun x : V => Gamma σ * d2 x ^ (-σ) - long σ α (d2 x)) ∧
    ∫ x : V, (Gamma σ * d2 x ^ (-σ) - long σ α (d2 x)) = 3 / (4 * π) * (α ^ σ * gmass α / (3 / 2 - σ)) := by
  have E : (fun x : V => Gamma σ * d2 x ^ (-σ) - long σ α (d2 x)) =ᵐ[volume]
      fun x => ∫ t in Ioi α, t ^ (σ - 1) * exp (-t * d2 x) :=
    (Measure.ae_ne volume 0).mono fun x hx => split_gamma hσ hα (d2_pos hx)
  have F (t) (ht : t ∈ Ioi α) : ∫ x : V, t ^ (σ - 1) * exp (-t * d2 x) = 3 / (4 * π) * π ^ (3 / 2 : ℝ) * t ^ (σ - 1 - 3 / 2) := by
    have h := hα.trans ht
    --> h : 0 < t
    rw [integral_const_mul, (int_gauss h).2, gmass_eq h, div_rpow pi_pos.le h.le, rpow_sub h (σ - 1)]; /-> ⊢ t ^ (σ - 1) * (3 / (4 * π) * (π ^ (3 / 2) / t ^ (3 / 2))) = 3 / (4 * π) * π ^ (3 / 2) * (t ^ (σ - 1) / t ^ (3 / 2)) -/ ring
  have I : Integrable (Function.uncurry fun (t : ℝ) (x : V) => t ^ (σ - 1) * exp (-t * d2 x))
      ((volume.restrict (Ioi α)).prod volume) := by
    refine (integrable_prod_iff (Measurable.aestronglyMeasurable (by unfold Function.uncurry; fun_prop))).2 ⟨?_, ?_⟩
    --> ⊢ ∀ᵐ (x : ℝ) ∂volume.restrict (Ioi α), Integrable (fun y => Function.uncurry (fun t x => t ^ (σ - 1) * rexp (-t * d2 x)) (x, y)) volume
    · exact (ae_restrict_mem measurableSet_Ioi).mono fun t ht => (int_gauss (hα.trans ht)).1.const_mul (t ^ (σ - 1))
    --> ⊢ Integrable (fun x => ∫ (y : V), ‖Function.uncurry (fun t x => t ^ (σ - 1) * rexp (-t * d2 x)) (x, y)‖) (volume.restrict (Ioi α))
    · refine IntegrableOn.congr_fun (Integrable.const_mul (integrableOn_Ioi_rpow_of_lt (a := σ - 1 - 3 / 2) (by linarith) hα) _)
        (fun t ht => (F t ht).symm.trans ?_) measurableSet_Ioi
      --> t : ℝ;  ht : t ∈ Ioi α
      --> ⊢ ∫ (x : V), t ^ (σ - 1) * rexp (-t * d2 x) = ∫ (y : V), ‖Function.uncurry … (t, y)‖
      have h := hα.trans ht
      --> h : 0 < t
      congr 1; ext x; /-> x : V  ⊢ t ^ (σ - 1) * rexp (-t * d2 x) = ‖Function.uncurry (fun t x => t ^ (σ - 1) * rexp (-t * d2 x)) (t, x)‖ -/ exact (norm_of_nonneg (by positivity)).symm
  refine ⟨I.integral_prod_right.congr E.symm, ?_⟩
  --> ⊢ ∫ (x : V), Gamma σ * d2 x ^ (-σ) - long σ α (d2 x) = 3 / (4 * π) * (α ^ σ * gmass α / (3 / 2 - σ))
  rw [integral_congr_ae E, ← integral_integral_swap I, setIntegral_congr_fun measurableSet_Ioi F, integral_const_mul,
    integral_Ioi_rpow_of_lt (by linarith) hα, show σ - 1 - 3 / 2 + 1 = σ - 3 / 2 by ring, rpow_sub hα, gmass_eq hα,
    div_rpow pi_pos.le hα.le, ← neg_sub (3 / 2) σ, neg_div_neg_eq]
  --> ⊢ 3 / (4 * π) * π ^ (3 / 2) * (α ^ σ / α ^ (3 / 2) / (3 / 2 - σ)) = 3 / (4 * π) * (α ^ σ * (π ^ (3 / 2) / α ^ (3 / 2)) / (3 / 2 - σ))
  ring

/-- Away from the walls, the background's short-range potential is nearly its bulk value, or nearly zero. -/
lemma walls {v : V → ℝ} (hv : Integrable v) {ε : ℝ} (hε : 0 < ε) : ∃ L : ℕ, ∀ (n : ℕ) (x : V),
    ((∀ k, L ≤ x k ∧ x k ≤ n - L) → |pot n v x - ∫ t, v t| ≤ ε) ∧
    ((∃ k, x k ≤ -L ∨ n + L ≤ x k) → |pot n v x| ≤ ε) := by
  have M (L : ℕ) : MeasurableSet {t : V | (L : ℝ) ≤ ‖t‖} := measurableSet_le (by fun_prop) (by fun_prop)
  have T := tendsto_setIntegral_of_antitone (μ := volume) (f := fun t => |v t|) M
    (fun a b h t ht => le_trans (α := ℝ) (Nat.cast_le.2 h) ht) ⟨0, hv.abs.integrableOn⟩
  --> T : Tendsto (fun i => ∫ (x : V) in {t | ↑i ≤ ‖t‖}, |v x|) atTop (𝓝 (∫ (x : V) in ⋂ n, {t | ↑n ≤ ‖t‖}, |v x|))
  have : ⋂ L : ℕ, {t : V | (L : ℝ) ≤ ‖t‖} = ∅ := by ext t; /-> t : V  ⊢ t ∈ ⋂ L, {t | ↑L ≤ ‖t‖} ↔ t ∈ ∅ -/ simpa using exists_nat_gt ‖t‖
  rw [this, setIntegral_empty] at T
  --> T : Tendsto (fun i => ∫ (x : V) in {t | ↑i ≤ ‖t‖}, |v x|) atTop (𝓝 0)
  obtain ⟨L, hL⟩ := (T.eventually (eventually_le_nhds hε)).exists
  --> L : ℕ;  hL : ∫ (x : V) in {t | ↑L ≤ ‖t‖}, |v x| ≤ ε
  have N (x t : V) (k) := abs_le.1 (show |x k - t k| ≤ ‖x - t‖ from norm_le_pi_norm (x - t) k)
  --> N : ∀ (x t : V) (k : Fin 3), -‖x - t‖ ≤ x k - t k ∧ x k - t k ≤ ‖x - t‖
  refine ⟨L, fun n x => ⟨fun h => ?_, fun ⟨k, h⟩ => ?_⟩⟩
  --> n : ℕ;  x : V;  h : ∀ (k : Fin 3), ↑L ≤ x k ∧ x k ≤ ↑n - ↑L  ⊢ |pot n v x - ∫ (t : V), v t| ≤ ε
  · rw [← integral_sub_left_eq_self v volume x, abs_sub_comm, pot, ← setIntegral_compl measurableSet_Icc (hv.comp_sub_left x) (s := cube n)]
    --> ⊢ |∫ (x_1 : V) in (cube n)ᶜ, v (x - x_1) ∂volume| ≤ ε
    refine (part_le hv measurableSet_Icc.compl (M L) x fun t ht => ?_).trans hL
    --> t : V;  ht : t ∈ (Icc 0 fun x => ↑n)ᶜ  ⊢ x - t ∈ {t | ↑L ≤ ‖t‖}
    by_contra H
    --> H : x - t ∉ {t | ↑L ≤ ‖t‖}  ⊢ False
    have H : ‖x - t‖ < L := not_le.1 H
    exact ht ⟨fun k => show 0 ≤ t k by linarith [N x t k, h k], fun k => by linarith [N x t k, h k]⟩
  --> n : ℕ;  x : V;  x✝ : ∃ k, x k ≤ -↑L ∨ ↑n + ↑L ≤ x k;  k : Fin 3;  h : x k ≤ -↑L ∨ ↑n + ↑L ≤ x k
  --> ⊢ |pot n v x| ≤ ε
  · refine (part_le hv measurableSet_Icc (M L) x fun t ht => ?_).trans hL
    --> t : V;  ht : t ∈ Icc 0 fun x => ↑n  ⊢ x - t ∈ {t | ↑L ≤ ‖t‖}
    have h1 : 0 ≤ t k := ht.1 k
    have h2 : t k ≤ n := ht.2 k
    show (L : ℝ) ≤ _
    --> ⊢ ↑L ≤ ‖x - t‖
    rcases h with h | h <;> linarith [N x t k]

lemma crowding {N} {W : Type} [DecidableEq W] (c : Fin N → W) (S : Finset W) (M : ℝ) {η : ℝ} (hη : 0 < η) :
    ∑ i, (if c i ∈ S then 2 * M else 0) ≤ ∑ i, ∑ j, (if c j = c i then η else 0) + S.card * (M ^ 2 / η) := by
  let m (s : W) : ℝ := ∑ i, if c i = s then 1 else 0
  have E (f : W → ℝ) : ∑ s ∈ S, m s * f s = ∑ i, if c i ∈ S then f (c i) else 0 := by
    simp only [m, Finset.sum_mul]; rw [Finset.sum_comm]; /-> ⊢ ∑ y, ∑ x ∈ S, (if c y = x then 1 else 0) * f x = ∑ i, if c i ∈ S then f (c i) else 0 -/ simp
  calc _ = ∑ s ∈ S, m s * (2 * M) := (E _).symm
    _ ≤ ∑ s ∈ S, (m s * (m s * η) + M ^ 2 / η) := Finset.sum_le_sum fun s _ => by
      --> s : W;  x✝ : s ∈ S  ⊢ m s * (2 * M) ≤ m s * (m s * η) + M ^ 2 / η
      rw [← sub_le_iff_le_add', le_div_iff₀ hη]; /-> ⊢ (m s * (2 * M) - m s * (m s * η)) * η ≤ M ^ 2 -/ nlinarith [sq_nonneg (m s * η - M)]
    _ ≤ _ := by
      rw [Finset.sum_add_distrib, E, Finset.sum_const, nsmul_eq_mul]
      --> ⊢ (∑ i, if c i ∈ S then m (c i) * η else 0) + ↑S.card * (M ^ 2 / η) ≤ …
      gcongr with i
      --> i : Fin N;  a✝ : i ∈ Finset.univ
      --> ⊢ (if c i ∈ S then m (c i) * η else 0) ≤ ∑ j, if c j = c i then η else 0
      split_ifs
      --> h✝ : c i ∈ S  ⊢ m (c i) * η ≤ ∑ j, if c j = c i then η else 0
      · simp only [m, Finset.sum_mul, ite_mul, one_mul, zero_mul, le_rfl]
      --> h✝ : c i ∉ S  ⊢ 0 ≤ ∑ j, if c j = c i then η else 0
      · positivity

/-- A stable short-range potential has at least its bulk energy, up to surface terms. -/
lemma bulk {v : V → ℝ} (hm : Measurable v) (hv : Integrable v) (hI : 0 ≤ ∫ t, v t) {ε η : ℝ} (hε : 0 < ε) (hη : 0 < η) :
    ∀ᶠ n : ℕ in atTop, ∀ x : Fin (n ^ 3) → V, 2 * ∑ i, pot n v (x i) - (∫ t in cube n, pot n v t) ≤
      n ^ 3 * ((∫ t, v t) + 4 * ε) + ∑ i, ∑ j, if d2 (x i - x j) ≤ 9 then η else 0 := by
  obtain ⟨L, hL⟩ := walls hv hε
  --> L : ℕ
  --> hL : ∀ (n : ℕ) (x : V), ((∀ (k : Fin 3), ↑L ≤ x k ∧ x k ≤ ↑n - ↑L) → |pot n v x - ∫ (t : V), v t| ≤ ε) ∧ ((∃ k, x k ≤ -↑L ∨ ↑n + ↑L ≤ x k) → |pot n v x| ≤ ε)
  have hM := pot_le hv
  --> hM : ∀ (n : ℕ) (x : V), |pot n v x| ≤ ∫ (t : V), |v t|
  generalize (∫ t, |v t|) = M at hM
  --> M : ℝ;  hM : ∀ (n : ℕ) (x : V), |pot n v x| ≤ M
  generalize (∫ t, v t) = I at hI hL
  --> I : ℝ;  hI : 0 ≤ I;  hL : ∀ (n : ℕ) (x : V), (… → |pot n v x - I| ≤ ε) ∧ …
  --> ⊢ ∀ᶠ (n : ℕ) in atTop, ∀ (x : Fin (n ^ 3) → V), … ≤ ↑n ^ 3 * (I + 4 * ε) + …
  let F (a b : ℝ) : ℝ := ((a + 2 * L * b) ^ 3 - (a - 2 * L * b) ^ 3) * (M ^ 2 / η) + (a ^ 3 - (a - 2 * L * b) ^ 3) * (I + M)
  have T : Tendsto (fun n : ℕ => F 1 (1 / n)) atTop (𝓝 0) :=
    (Continuous.tendsto' (f := F 1) (by fun_prop) 0 0 (by simp [F])).comp tendsto_one_div_atTop_nhds_zero_nat
  filter_upwards [T.eventually (eventually_le_nhds hε), eventually_gt_atTop (2 * L)] with n hn h2 x
  --> n : ℕ;  hn : F 1 (1 / ↑n) ≤ ε;  h2 : 2 * L < n;  x : Fin (n ^ 3) → V
  have h2' : 2 * (L : ℝ) < n := by exact_mod_cast h2
  have n0 : (0 : ℝ) < n := lt_of_le_of_lt (by positivity) h2'
  have hF : F n 1 ≤ n ^ 3 * ε := by
    refine le_of_eq_of_le ?_ (mul_le_mul_of_nonneg_left hn (by positivity))
    --> ⊢ F (↑n) 1 = ↑n ^ 3 * F 1 (1 / ↑n)
    simp only [F]; /-> ⊢ ((↑n + 2 * ↑L * 1) ^ 3 - (↑n - 2 * ↑L * 1) ^ 3) * (M ^ 2 / η) + (↑n ^ 3 - (↑n - 2 * ↑L * 1) ^ 3) * (I + M) = ↑n ^ 3 * (((1 + 2 * ↑L * (1 / ↑n)) ^ 3 - (1 - 2 * ↑L * (1 / ↑n)) ^ 3) * (M ^ 2 / η) + (1 ^ 3 - (1 - 2 * ↑L * (1 / ↑n)) ^ 3) * (I + M)) -/ field_simp
  let box (a : ℤ) : Finset (Fin 3 → ℤ) := Fintype.piFinset fun _ => Finset.Ico a (n - a)
  have card (a : ℤ) (h : a ≤ n - a) : ((box a).card : ℝ) = (n - a - a) ^ 3 := by
    have : ((box a).card : ℤ) = (n - a - a) ^ 3 := by
      simp only [box, Fintype.card_piFinset_const, Nat.cast_pow, Int.card_Ico_of_le _ _ h]
    exact_mod_cast this
  have sub : box L ⊆ box (-L) := Fintype.piFinset_subset _ _ fun _ => Finset.Ico_subset_Ico (by omega) (by omega)
  let c (i) (k : Fin 3) : ℤ := ⌊x i k⌋
  have mem (i a) : c i ∈ box a ↔ ∀ k, a ≤ x i k ∧ x i k < n - a := by
    simp [c, box, Int.le_floor, Int.floor_lt]
  have A := crowding c (box (-L) \ box L) M hη
  --> A : (∑ i, if c i ∈ box (-↑L) \ box ↑L then 2 * M else 0) ≤ (∑ i, ∑ j, if c j = c i then η else 0) + ↑(box (-↑L) \ box ↑L).card * (M ^ 2 / η)
  rw [Finset.cast_card_sdiff sub, card _ (by omega), card _ (by omega)] at A
  --> A : … ≤ … + ((↑n - ↑(-↑L) - ↑(-↑L)) ^ 3 - (↑n - ↑↑L - ↑↑L) ^ 3) * (M ^ 2 / η)
  have B : ∑ i, 2 * pot n v (x i) ≤ ∑ i, (2 * (I + ε) + if c i ∈ box (-L) \ box L then 2 * M else 0) := by
    refine Finset.sum_le_sum fun i _ => ?_
    --> i : Fin (n ^ 3);  x✝ : i ∈ Finset.univ
    --> ⊢ 2 * pot n v (x i) ≤ 2 * (I + ε) + if c i ∈ box (-↑L) \ box ↑L then 2 * M else 0
    split_ifs with h
    --> h : c i ∈ box (-↑L) \ box ↑L  ⊢ 2 * pot n v (x i) ≤ 2 * (I + ε) + 2 * M
    · linarith [abs_le.1 (hM n (x i))]
    --> h : c i ∉ box (-↑L) \ box ↑L  ⊢ 2 * pot n v (x i) ≤ 2 * (I + ε) + 0
    by_cases h1 : c i ∈ box L
    --> h1 : c i ∈ box ↑L
    · linarith [abs_le.1 ((hL n (x i)).1 fun k => by have := (mem _ _).1 h1 k; push_cast at this; /-> k : Fin 3;  this : ↑L ≤ x i k ∧ x i k < ↑n - ↑L  ⊢ ↑L ≤ x i k ∧ x i k ≤ ↑n - ↑L -/ exact ⟨this.1, this.2.le⟩)]
    --> h1 : c i ∉ box ↑L
    · have : ∃ k, x i k ≤ -L ∨ n + L ≤ x i k := by
        by_contra! H
        --> H : ∀ (k : Fin 3), -↑L < x i k ∧ x i k < ↑n + ↑L  ⊢ False
        exact h (Finset.mem_sdiff.2 ⟨(mem _ _).2 fun k => by push_cast; constructor <;> linarith [H k], h1⟩)
      linarith [abs_le.1 ((hL n (x i)).2 this)]
  have C : ∑ i, ∑ j, (if c j = c i then η else 0) ≤ ∑ i, ∑ j, if d2 (x i - x j) ≤ 9 then η else 0 := by
    refine Finset.sum_le_sum fun i _ => Finset.sum_le_sum fun j _ => ?_
    --> i : Fin (n ^ 3);  x✝¹ : i ∈ Finset.univ;  j : Fin (n ^ 3);  x✝ : j ∈ Finset.univ
    --> ⊢ (if c j = c i then η else 0) ≤ if d2 (x i - x j) ≤ 9 then η else 0
    by_cases h : c j = c i
    --> h : c j = c i
    · have H (k) : (x i - x j) k ^ 2 ≤ 1 :=
        (sq_le_one_iff_abs_le_one _).2 (Int.abs_sub_lt_one_of_floor_eq_floor (congrFun h k).symm).le
      rw [if_pos h, if_pos]
      --> ⊢ d2 (x i - x j) ≤ 9
      rw [d2, Fin.sum_univ_three]; /-> ⊢ side ^ 2 * ((x i - x j) 0 ^ 2 + (x i - x j) 1 ^ 2 + (x i - x j) 2 ^ 2) ≤ 9 -/ nlinarith [H 0, H 1, H 2, side_sq, sq_nonneg side]
    --> h : ¬c j = c i
    · rw [if_neg h]; /-> ⊢ 0 ≤ if d2 (x i - x j) ≤ 9 then η else 0 -/ positivity
  let S : Set V := Icc (fun _ => L) (fun _ => n - L)
  have hS : S ⊆ cube n := Icc_subset_Icc (fun _ => by simp) (fun _ => by simp)
  have iS := (integrable_const (μ := volume.restrict (cube n)) (I + M)).indicator (s := S) measurableSet_Icc
  --> iS : Integrable (S.indicator fun x => I + M) (volume.restrict (cube n))
  have D : ∫ t in cube n, (S.indicator (fun _ => I + M) t - (M + ε)) ≤ ∫ t in cube n, pot n v t := by
    refine integral_mono (iS.sub (integrable_const _)) (nice_of_int hm hv n).two fun t => ?_
    --> t : V  ⊢ S.indicator (fun x => I + M) t - (M + ε) ≤ pot n v t
    by_cases h : t ∈ S
    --> h : t ∈ S
    · simp only [indicator_of_mem h]; /-> ⊢ I + M - (M + ε) ≤ pot n v t -/ linarith [abs_le.1 ((hL n t).1 fun k => ⟨h.1 k, h.2 k⟩)]
    --> h : t ∉ S
    · simp only [indicator_of_notMem h]; /-> ⊢ 0 - (M + ε) ≤ pot n v t -/ linarith [abs_le.1 (hM n t)]
  --> D : ∫ (t : V) in cube n, S.indicator (fun x => I + M) t - (M + ε) ≤ ∫ (t : V) in cube n, pot n v t
  rw [integral_sub iS (integrable_const _), setIntegral_indicator measurableSet_Icc, inter_eq_right.2 hS,
    setIntegral_const, setIntegral_const, measureReal_def, measureReal_def,
    volume_Icc_pi_toReal (fun _ => by linarith)] at D
  --> D : (∏ i, (↑n - ↑L - ↑L)) • (I + M) - (volume (cube n)).toReal • (M + ε) ≤ ∫ (t : V) in cube n, pot n v t
  rw [show (volume (cube n)).toReal = _ from volume_Icc_pi_toReal (fun _ => n0.le)] at D
  --> D : (∏ i, (↑n - ↑L - ↑L)) • (I + M) - (∏ i, (↑n - 0 i)) • (M + ε) ≤ ∫ (t : V) in cube n, pot n v t
  simp only [Fin.prod_const, smul_eq_mul, Pi.zero_apply] at D
  --> D : (↑n - ↑L - ↑L) ^ 3 * (I + M) - (↑n - 0) ^ 3 * (M + ε) ≤ ∫ (t : V) in cube n, pot n v t
  rw [← Finset.mul_sum, Finset.sum_add_distrib, Finset.sum_const, Finset.card_fin, nsmul_eq_mul] at B
  --> B : 2 * ∑ i, pot n v (x i) ≤ ↑(n ^ 3) * (2 * (I + ε)) + ∑ x, if c x ∈ box (-↑L) \ box ↑L then 2 * M else 0
  simp only [F] at hF
  --> hF : ((↑n + 2 * ↑L * 1) ^ 3 - (↑n - 2 * ↑L * 1) ^ 3) * (M ^ 2 / η) + (↑n ^ 3 - (↑n - 2 * ↑L * 1) ^ 3) * (I + M) ≤ ↑n ^ 3 * ε
  push_cast at A B
  --> A : … ≤ … + ((↑n - -↑L - -↑L) ^ 3 - (↑n - ↑L - ↑L) ^ 3) * (M ^ 2 / η)
  --> B : 2 * ∑ i, pot n v (x i) ≤ ↑n ^ 3 * (2 * (I + ε)) + ∑ x, if c x ∈ box (-↑L) \ box ↑L then 2 * M else 0
  linarith

lemma double_sum {N} (g : Fin N → Fin N → ℝ) (h : ∀ i j, g i j = g j i) (h0 : ∀ i, g i i = 0) :
    ∑ i, ∑ j, g i j = 2 * ∑ i, ∑ j ∈ Finset.Iio i, g i j := …  -- left out, as it's proved elsewhere

/-- The pair potential `w`, of the squared distance, binds no cluster by more than `μ` per particle. -/
def Stable (w : ℝ → ℝ) (μ : ℝ) : Prop := ∀ N (x : Fin N → V), Function.Injective x →
  0 ≤ ∑ i, (2 * μ + ∑ j ∈ Finset.univ.erase i, w (d2 (x i - x j)))

theorem reduce {σ α κ μ η b : ℝ} (m : ℕ) (c t : ℕ → ℝ) (hp : power / 2 = σ) (hσ : 0 < σ) (h3 : σ < 3 / 2)
    (hα : 0 < α) (hκ : 1 ≤ κ * Gamma σ) (hη : 0 < η) (ht : ∀ j < m, 0 < t j)
    (hf : ∀ y, 0 < y → 0 ≤ ∑ j ∈ Finset.range m, c j * gmass (t j) * exp (-(1 / (4 * t j)) * y))
    (hs : Stable (fun A => κ * Gamma σ * A ^ (-σ) - κ * long σ α A - ∑ j ∈ Finset.range m, c j * exp (-t j * A) -
      if A ≤ 9 then η else 0) μ) {I : ℝ}
    (hI : I = 3 / (4 * π) * (κ * (α ^ σ * gmass α / (3 / 2 - σ)) - ∑ j ∈ Finset.range m, c j * gmass (t j)))
    (I0 : 0 ≤ I) (b0 : b ≤ 0) (hb : b < -(μ + η / 2 + (κ * (α ^ σ / σ) + ∑ j ∈ Finset.range m, c j) / 2 + I / 2)) :
    Claim b := by
  have κ0 : 0 ≤ κ := by nlinarith [Gamma_pos_of_pos hσ]
  let f (x : V) := κ * long σ α (d2 x)
  let g (x : V) := ∑ j ∈ Finset.range m, c j * exp (-t j * d2 x)
  let v (x : V) := κ * Gamma σ * d2 x ^ (-σ) - f x - g x
  have Pf : PD f := pd_long hσ hα κ0
  have Pg : PD g := pd_sum m c t ht hf
  have vm : Measurable v := (Measurable.sub (by fun_prop) Pf.meas).sub Pg.meas
  have v' : v = fun x => κ * (Gamma σ * d2 x ^ (-σ) - long σ α (d2 x)) - g x := by ext x; simp only [v, f]; /-> x : V  ⊢ κ * Gamma σ * d2 x ^ (-σ) - κ * long σ α (d2 x) - g x = κ * (Gamma σ * d2 x ^ (-σ) - long σ α (d2 x)) - g x -/ ring
  have G (j) (hj : j ∈ Finset.range m) := int_gauss (ht j (by simpa using hj))
  --> G : ∀ j ∈ Finset.range m, Integrable (fun x => rexp (-t j * d2 x)) volume ∧ ∫ (x : V), rexp (-t j * d2 x) = 3 / (4 * π) * gmass (t j)
  have gi : Integrable g := integrable_finsetSum _ fun j hj => (G j hj).1.const_mul _
  have S := int_short hσ h3 hα
  --> S : Integrable (fun x => Gamma σ * d2 x ^ (-σ) - long σ α (d2 x)) volume ∧ ∫ (x : V), Gamma σ * d2 x ^ (-σ) - long σ α (d2 x) = 3 / (4 * π) * (α ^ σ * gmass α / (3 / 2 - σ))
  have vi : Integrable v := v' ▸ (S.1.const_mul κ).sub gi
  have vI : ∫ x, v x = I := by
    rw [v', integral_sub (S.1.const_mul κ) gi, integral_const_mul, S.2,
      integral_finsetSum _ fun j hj => (G j hj).1.const_mul _, hI, mul_sub, Finset.mul_sum]
    --> ⊢ κ * (3 / (4 * π) * (α ^ σ * gmass α / (3 / 2 - σ))) - ∑ i ∈ Finset.range m, ∫ (a : V), c i * rexp (-t i * d2 a) = 3 / (4 * π) * (κ * (α ^ σ * gmass α / (3 / 2 - σ))) - ∑ i ∈ Finset.range m, 3 / (4 * π) * (c i * gmass (t i))
    congr 1
    --> ⊢ κ * (3 / (4 * π) * (α ^ σ * gmass α / (3 / 2 - σ))) = 3 / (4 * π) * (κ * (α ^ σ * gmass α / (3 / 2 - σ)))
    · ring
    --> ⊢ ∑ i ∈ Finset.range m, ∫ (a : V), c i * rexp (-t i * d2 a) = ∑ i ∈ Finset.range m, 3 / (4 * π) * (c i * gmass (t i))
    · exact Finset.sum_congr rfl fun j hj => by rw [integral_const_mul, (G j hj).2]; /-> j : ℕ;  hj : j ∈ Finset.range m  ⊢ c j * (3 / (4 * π) * gmass (t j)) = 3 / (4 * π) * (c j * gmass (t j)) -/ ring
  have f0 : f 0 = κ * (α ^ σ / σ) := by simp [f, long, (int_rpow hσ hα).2]
  have g0 : g 0 = ∑ j ∈ Finset.range m, c j := by simp [g]
  rw [← f0, ← g0] at hb
  --> hb : b < -(μ + η / 2 + (f 0 + g 0) / 2 + I / 2)
  have v0 : v 0 = -f 0 - g 0 := by simp [v, hσ.ne']
  filter_upwards [bulk vm vi (vI ▸ I0) (half_pos (sub_pos.2 hb)) hη] with n hn y hy
  --> n : ℕ
  --> hn : ∀ (x : Fin (n ^ 3) → V), 2 * ∑ i, pot n v (x i) - ∫ (t : V) in cube n, pot n v t ≤ ↑n ^ 3 * ((∫ (t : V), v t) + 4 * ((-(μ + η / 2 + (f 0 + g 0) / 2 + I / 2) - b) / 2)) + ∑ i, ∑ j, if d2 (x i - x j) ≤ 9 then η else 0
  --> y : Fin (n ^ 3) → Space;  hy : Function.Injective y  ⊢ ↑n ^ 3 * b ≤ energy n y
  obtain ⟨x, rfl⟩ : ∃ x : Fin (n ^ 3) → V, y = fun i => emb (x i) :=
    ⟨fun i k => y i k / side, by ext i k; /-> i : Fin (n ^ 3);  k : Fin 3  ⊢ (y i).ofLp k = (emb ((fun i k => (y i).ofLp k / side) i)).ofLp k -/ rw [emb_apply, mul_div_cancel₀ _ side_pos.ne']⟩
  --> ⊢ ↑n ^ 3 * b ≤ energy n fun i => emb (x i)
  have E : form n x (fun x => d2 x ^ (-σ)) = 2 * energy n fun i => emb (x i) := by
    have e (t : V) : ∑ k, t k • edge k = emb t := rfl
    simp only [form, energy, background, e, emb_sub, pair_emb, hp, pot, cube]
    --> ⊢ (∑ x_1, ∑ x_2, d2 (x x_1 - x x_2) ^ (-σ) - 2 * ∑ i, ∫ (t : V) in Icc 0 fun x => ↑n, d2 (x i - t) ^ (-σ)) + ∫ (t : V) (t_1 : V) in Icc 0 fun x => ↑n, d2 (t - t_1) ^ (-σ) = 2 * ((∑ x_1, ∑ x_2 < x_1, d2 (x x_1 - x x_2) ^ (-σ) - ∑ i, ∫ (t : Fin 3 → ℝ) in Icc 0 fun x => ↑n, d2 (x i - t) ^ (-σ)) + (∫ (t : Fin 3 → ℝ) (t_1 : Fin 3 → ℝ) in Icc 0 fun x => ↑n, d2 (t - t_1) ^ (-σ)) / 2)
    rw [double_sum _ (fun i j => by rw [d2_comm]) (by simp [hσ.ne'])]; /-> ⊢ (2 * ∑ i, ∑ j < i, d2 (x i - x j) ^ (-σ) - …) + … = … -/ ring
  have A : form n x v ≤ κ * Gamma σ * (2 * energy n fun i => emb (x i)) := by
    rw [← E, ← form_mul, show (fun x => κ * Gamma σ * d2 x ^ (-σ)) = v + f + g by ext; simp only [Pi.add_apply, v]; /-> x✝ : V  ⊢ κ * Gamma σ * d2 x✝ ^ (-σ) = κ * Gamma σ * d2 x✝ ^ (-σ) - f x✝ - g x✝ + f x✝ + g x✝ -/ ring,
      form_add x ((nice_of_int vm vi n).add (Pf.nice n)) (Pg.nice n), form_add x (nice_of_int vm vi n) (Pf.nice n)]
    --> ⊢ form n x v ≤ form n x v + form n x f + form n x g
    linarith [Pf.pos _ n x, Pg.pos _ n x]
  have B : 0 ≤ ∑ i, (2 * μ - v 0 + η + ∑ j, (v (x i - x j) - if d2 (x i - x j) ≤ 9 then η else 0)) := by
    refine (hs _ x (Function.Injective.of_comp (f := emb) hy)).trans (Finset.sum_le_sum fun i _ => ?_)
    --> i : Fin (n ^ 3);  x✝ : i ∈ Finset.univ
    --> ⊢ 2 * μ + ∑ j ∈ Finset.univ.erase i, (fun A => κ * Gamma σ * A ^ (-σ) - κ * long σ α A - ∑ j ∈ Finset.range m, c j * rexp (-t j * A) - if A ≤ 9 then η else 0) (d2 (x i - x j)) ≤ 2 * μ - v 0 + η + …
    rw [← Finset.add_sum_erase _ _ (Finset.mem_univ i), ← add_assoc]
    --> ⊢ … ≤ 2 * μ - v 0 + η + (v (x i - x i) - if d2 (x i - x i) ≤ 9 then η else 0) + ∑ x_1 ∈ Finset.univ.erase i, (v (x i - x x_1) - if d2 (x i - x x_1) ≤ 9 then η else 0)
    refine add_le_add (by simp only [sub_self, d2_zero]; norm_num) le_rfl
  have C := hn x
  --> C : 2 * ∑ i, pot n v (x i) - ∫ (t : V) in cube n, pot n v t ≤ ↑n ^ 3 * ((∫ (t : V), v t) + 4 * ((-(μ + η / 2 + (f 0 + g 0) / 2 + I / 2) - b) / 2)) + ∑ i, ∑ j, if d2 (x i - x j) ≤ 9 then η else 0
  rw [Finset.sum_add_distrib, Finset.sum_const, Finset.card_fin, nsmul_eq_mul] at B
  --> B : 0 ≤ ↑(n ^ 3) * (2 * μ - v 0 + η) + ∑ x_1, ∑ j, (v (x x_1 - x j) - if d2 (x x_1 - x j) ≤ 9 then η else 0)
  simp only [Finset.sum_sub_distrib, Nat.cast_pow, v0] at B
  --> B : 0 ≤ ↑n ^ 3 * (2 * μ - (-f 0 - g 0) + η) + (∑ x_1, ∑ x_2, v (x x_1 - x x_2) - ∑ x_1, ∑ x_2, if d2 (x x_1 - x x_2) ≤ 9 then η else 0)
  rw [vI] at C
  --> C : … ≤ ↑n ^ 3 * (I + …) + …
  rw [form] at A
  --> A : ∑ i, ∑ j, v (x i - x j) - 2 * ∑ i, pot n v (x i) + ∫ (t : V) in cube n, pot n v t ≤ …
  have D : (n : ℝ) ^ 3 * b ≤ κ * Gamma σ * energy n fun i => emb (x i) := by linarith
  have : (n : ℝ) ^ 3 * b ≤ 0 := mul_nonpos_of_nonneg_of_nonpos (by positivity) b0
  by_contra! H
  --> H : (energy n fun i => emb (x i)) < ↑n ^ 3 * b  ⊢ False
  linarith [mul_le_mul_of_nonpos_right hκ (H.le.trans this)]

end
end Jellium

/-! ## Stability from a three-point certificate

Legendre polynomials are positive definite, so the neighbours of each particle satisfy a sum of squares. -/
namespace Jellium
noncomputable section
open Finset

/-- `l!` times the homogeneous Legendre polynomial in `s = x·y` and `P = x² y²`, and its derivative in `s`. -/
def qu {R : Type} [CommRing R] (s P : R) : ℕ → R × R
  | 0 => (1, 0)
  | l + 1 => ((l + 1) * s * (qu s P l).1 + (s ^ 2 - P) * (qu s P l).2,
      (l + 1) * (s * (qu s P l).2 + (l + 1) * (qu s P l).1))

lemma qu_rec {R : Type} [CommRing R] (s P : R) (l : ℕ) : (qu s P (l + 2)).1 =
    ((2 * l + 3 : ℕ) : R) * s * (qu s P (l + 1)).1 - (((l + 1) ^ 2 : ℕ) : R) * P * (qu s P l).1 := by
  simp only [qu]; push_cast; /-> ⊢ (↑l + 1 + 1) * s * ((↑l + 1) * s * (qu s P l).1 + (s ^ 2 - P) * (qu s P l).2) + (s ^ 2 - P) * ((↑l + 1) * (s * (qu s P l).2 + (↑l + 1) * (qu s P l).1)) = (2 * ↑l + 3) * s * ((↑l + 1) * s * (qu s P l).1 + (s ^ 2 - P) * (qu s P l).2) - (↑l + 1) ^ 2 * P * (qu s P l).1 -/ ring

lemma qu_map {R : Type} [CommRing R] (f : R →+* ℝ) (s P : R) (l : ℕ) :
    f (qu s P l).1 = (qu (f s) (f P) l).1 ∧ f (qu s P l).2 = (qu (f s) (f P) l).2 := by
  induction l with
  --> ⊢ f (qu s P 0).1 = (qu (f s) (f P) 0).1 ∧ f (qu s P 0).2 = (qu (f s) (f P) 0).2
  | zero => simp [qu]
  --> ih : f (qu s P l).1 = (qu (f s) (f P) l).1 ∧ f (qu s P l).2 = (qu (f s) (f P) l).2
  --> ⊢ f (qu s P (l + 1)).1 = (qu (f s) (f P) (l + 1)).1 ∧ f (qu s P (l + 1)).2 = (qu (f s) (f P) (l + 1)).2
  | succ l ih => simp [qu, ih]

lemma qu_der {R : Type} [CommRing R] [Algebra ℝ R] (d : Derivation ℝ R R) {s P a e : R} (hs : d s = a)
    (hP : d P = 2 * e) (l : ℕ) : d (qu s P (l + 1)).1 = (qu s P (l + 1)).2 * a - (l + 1) * (qu s P l).2 * e := by
  have h1 : d (qu s P 1).1 = a := by simp [qu, hs]
  induction l using Nat.twoStepInduction with
  --> ⊢ d (qu s P (0 + 1)).1 = (qu s P (0 + 1)).2 * a - (↑0 + 1) * (qu s P 0).2 * e
  | zero => simp [qu, hs]
  | one =>
    --> ⊢ d (qu s P (1 + 1)).1 = (qu s P (1 + 1)).2 * a - (↑1 + 1) * (qu s P 1).2 * e
    rw [qu_rec s P 0]
    --> ⊢ d (↑(2 * 0 + 3) * s * (qu s P (0 + 1)).1 - ↑((0 + 1) ^ 2) * P * (qu s P 0).1) = …
    simp only [map_sub, Derivation.leibniz, Derivation.map_natCast, zero_add, h1, hs, hP]
    --> ⊢ (↑(2 * 0 + 3) * s) • a + (qu s P 1).1 • (↑(2 * 0 + 3) • a + s • 0) - ((↑(1 ^ 2) * P) • d (qu s P 0).1 + (qu s P 0).1 • (↑(1 ^ 2) • (2 * e) + P • 0)) = …
    simp [qu]; /-> ⊢ 3 * s * a + s * (3 * a) - 2 * e = (1 + 1) * (s + (1 + 1) * s) * a - (1 + 1) * e -/ ring
  | more l h2 h3 =>
    --> h2 : d (qu s P (l + 1)).1 = (qu s P (l + 1)).2 * a - (↑l + 1) * (qu s P l).2 * e
    --> h3 : d (qu s P (l + 1 + 1)).1 = (qu s P (l + 1 + 1)).2 * a - (↑(l + 1) + 1) * (qu s P (l + 1)).2 * e
    --> ⊢ d (qu s P (l + 2 + 1)).1 = (qu s P (l + 2 + 1)).2 * a - (↑(l + 2) + 1) * (qu s P (l + 2)).2 * e
    rw [qu_rec s P (l + 1)]
    --> ⊢ d (↑(2 * (l + 1) + 3) * s * (qu s P (l + 1 + 1)).1 - ↑((l + 1 + 1) ^ 2) * P * (qu s P (l + 1)).1) = …
    simp only [map_sub, Derivation.leibniz, Derivation.map_natCast, h2, h3, hs, hP]
    --> ⊢ (↑(2 * (l + 1) + 3) * s) • ((qu s P (l + 1 + 1)).2 * a - (↑(l + 1) + 1) * (qu s P (l + 1)).2 * e) + (qu s P (l + 1 + 1)).1 • (↑(2 * (l + 1) + 3) • a + s • 0) - ((↑((l + 1 + 1) ^ 2) * P) • ((qu s P (l + 1)).2 * a - (↑l + 1) * (qu s P l).2 * e) + (qu s P (l + 1)).1 • (↑((l + 1 + 1) ^ 2) • (2 * e) + P • 0)) = …
    simp only [qu, smul_eq_mul]; push_cast; ring

section
open MvPolynomial
abbrev Po := MvPolynomial (Fin 3 ⊕ Fin 3) ℝ
def sP : Po := ∑ a, X (.inl a) * X (.inr a)
def aP : Po := ∑ a, X (.inl a) * X (.inl a)
def bP : Po := ∑ a, X (.inr a) * X (.inr a)
def qP (l : ℕ) : Po := (qu sP (aP * bP) l).1
lemma dxs (a) : pderiv (.inl a) sP = X (.inr a) := by simp [sP, Pi.single_apply]
lemma dys (a) : pderiv (.inr a) sP = X (.inl a) := by simp [sP, Pi.single_apply]
lemma dxa (a) : pderiv (.inl a) aP = 2 * X (.inl a) := by simp [aP, Pi.single_apply, sum_add_distrib, two_mul]
lemma dyb (a) : pderiv (.inr a) bP = X (.inr a) + X (.inr a) := by simp [bP, Pi.single_apply, sum_add_distrib]
lemma dya (a) : pderiv (.inr a) aP = 0 := by simp [aP]
lemma dxb (a) : pderiv (.inl a) bP = 0 := by simp [bP]
lemma dxq (a l) : pderiv (.inl a) (qP (l + 1)) =
    (qu sP (aP * bP) (l + 1)).2 * X (.inr a) - (l + 1 : Po) * (qu sP (aP * bP) l).2 * (X (.inl a) * bP) :=
  qu_der _ (dxs a) (by rw [pderiv_mul, dxa, dxb]; ring) l
lemma dyq (a l) : pderiv (.inr a) (qP (l + 1)) =
    (qu sP (aP * bP) (l + 1)).2 * X (.inl a) - (l + 1 : Po) * (qu sP (aP * bP) l).2 * (X (.inr a) * aP) :=
  qu_der _ (dys a) (by rw [pderiv_mul, dya, dyb]; ring) l
lemma euler (l : ℕ) : ∑ a, X (.inr a) * pderiv (.inr a) (qP l) = l * qP l := by
  rcases l with _ | l
  --> ⊢ ∑ a, X (Sum.inr a) * (pderiv (Sum.inr a)) (qP 0) = ↑0 * qP 0
  · simp [qP, qu]
  --> ⊢ ∑ a, X (Sum.inr a) * (pderiv (Sum.inr a)) (qP (l + 1)) = ↑(l + 1) * qP (l + 1)
  simp only [dyq]; simp only [qP, qu]
  --> ⊢ ∑ x, X (Sum.inr x) * ((↑l + 1) * (sP * (qu sP (aP * bP) l).2 + (↑l + 1) * (qu sP (aP * bP) l).1) * X (Sum.inl x) - (↑l + 1) * (qu sP (aP * bP) l).2 * (X (Sum.inr x) * aP)) = ↑(l + 1) * ((↑l + 1) * sP * (qu sP (aP * bP) l).1 + (sP ^ 2 - aP * bP) * (qu sP (aP * bP) l).2)
  generalize qu sP (aP * bP) l = z
  --> z : Po × Po
  --> ⊢ ∑ x, X (Sum.inr x) * ((↑l + 1) * (sP * z.2 + (↑l + 1) * z.1) * X (Sum.inl x) - (↑l + 1) * z.2 * (X (Sum.inr x) * aP)) = ↑(l + 1) * ((↑l + 1) * sP * z.1 + (sP ^ 2 - aP * bP) * z.2)
  simp only [sP, bP, Fin.sum_univ_three]; push_cast; ring
lemma lower (l : ℕ) : ∑ a, X (.inl a) * pderiv (.inr a) (qP (l + 1)) = (l + 1) ^ 2 * aP * qP l := by
  simp only [dyq]; simp only [qP, qu]
  --> ⊢ ∑ x, X (Sum.inl x) * ((↑l + 1) * (sP * (qu sP (aP * bP) l).2 + (↑l + 1) * (qu sP (aP * bP) l).1) * X (Sum.inl x) - (↑l + 1) * (qu sP (aP * bP) l).2 * (X (Sum.inr x) * aP)) = (↑l + 1) ^ 2 * aP * (qu sP (aP * bP) l).1
  generalize qu sP (aP * bP) l = z
  --> z : Po × Po
  --> ⊢ ∑ x, X (Sum.inl x) * ((↑l + 1) * (sP * z.2 + (↑l + 1) * z.1) * X (Sum.inl x) - (↑l + 1) * z.2 * (X (Sum.inr x) * aP)) = (↑l + 1) ^ 2 * aP * z.1
  simp only [sP, aP, Fin.sum_univ_three]; ring
def lap (f : Po) : Po := ∑ a, pderiv (.inr a) (pderiv (.inr a) f)
lemma lap_step (c e : ℕ) (f g : Po) : lap (c * sP * f - e * (aP * bP) * g) =
    c * (sP * lap f + 2 * ∑ a, X (.inl a) * pderiv (.inr a) f) -
    e * aP * (bP * lap g + 4 * ∑ a, X (.inr a) * pderiv (.inr a) g + 6 * g) := by
  simp only [lap, map_sub, map_add, pderiv_mul, Derivation.map_natCast, dys, dya, dyb, map_zero, pderiv_X_self,
    pderiv_X_of_ne Sum.inl_ne_inr, Fin.sum_univ_three]
  ring
lemma lap_q (l : ℕ) : lap (qP l) = 0 := by
  induction l using Nat.twoStepInduction with
  --> ⊢ lap (qP 0) = 0
  | zero => simp [lap, qP, qu]
  --> ⊢ lap (qP 1) = 0
  | one => simp [lap, qP, qu, dys]
  --> h1 : lap (qP l) = 0;  h2 : lap (qP (l + 1)) = 0  ⊢ lap (qP (l + 2)) = 0
  | more l h1 h2 => rw [qP, qu_rec, ← qP, ← qP, lap_step, h1, h2, euler, lower]; push_cast; /-> ⊢ (2 * ↑l + 3) * (sP * 0 + 2 * ((↑l + 1) ^ 2 * aP * qP l)) - (↑l + 1) ^ 2 * aP * (bP * 0 + 4 * (↑l * qP l) + 6 * qP l) = 0 -/ ring
def raise (l : ℕ) (i : Fin 3 ⊕ Fin 3) (N f : Po) : Po := ((2 * l + 1 : ℕ) : Po) * X i * f - N * pderiv i f
lemma raise_mul (l i N f) (c : ℕ) : raise l i N (c * f) = c * raise l i N f := by
  simp only [raise, pderiv_mul, Derivation.map_natCast]; /-> ⊢ ↑(2 * l + 1) * X i * (↑c * f) - N * (0 * f + ↑c * (pderiv i) f) = ↑c * (↑(2 * l + 1) * X i * f - N * (pderiv i) f) -/ ring
lemma raise_sum {ι : Type} [Fintype ι] (l i N) (f : ι → Po) : raise l i N (∑ j, f j) = ∑ j, raise l i N (f j) := by
  simp only [raise, map_sum, mul_sum, sum_sub_distrib]
lemma raise_q (l : ℕ) : ∑ a, raise l (.inr a) bP (raise l (.inl a) aP (qP l)) = ((2 * l + 1 : ℕ) : Po) * qP (l + 1) := by
  have E (a) : ((l + 1 : ℕ) : Po) * raise l (.inl a) aP (qP l) = pderiv (.inr a) (qP (l + 1)) := by
    rcases l with _ | l
    --> ⊢ ↑(0 + 1) * raise 0 (Sum.inl a) aP (qP 0) = (pderiv (Sum.inr a)) (qP (0 + 1))
    · simp [raise, qP, qu, dys]
    --> ⊢ ↑(l + 1 + 1) * raise (l + 1) (Sum.inl a) aP (qP (l + 1)) = (pderiv (Sum.inr a)) (qP (l + 1 + 1))
    rw [raise, dxq, dyq]; simp only [qP, qu]; push_cast; ring
  apply mul_left_cancel₀ (Nat.cast_ne_zero.2 (Nat.add_one_ne_zero l) : ((l + 1 : ℕ) : Po) ≠ 0)
  --> ⊢ ↑(l + 1) * … = ↑(l + 1) * (↑(2 * l + 1) * qP (l + 1))
  simp only [mul_sum, ← raise_mul _ (.inr _), E]
  --> ⊢ ∑ x, raise l (Sum.inr x) bP ((pderiv (Sum.inr x)) (qP (l + 1))) = ↑(l + 1) * (↑(2 * l + 1) * qP (l + 1))
  simp only [raise, sum_sub_distrib, mul_assoc, ← mul_sum]
  --> ⊢ ↑(2 * l + 1) * ∑ i, X (Sum.inr i) * (pderiv (Sum.inr i)) (qP (l + 1)) - bP * ∑ i, (pderiv (Sum.inr i)) ((pderiv (Sum.inr i)) (qP (l + 1))) = …
  rw [euler, ← lap, lap_q]; /-> ⊢ ↑(2 * l + 1) * (↑(l + 1) * qP (l + 1)) - bP * 0 = ↑(l + 1) * (↑(2 * l + 1) * qP (l + 1)) -/ ring
lemma q_gram (l : ℕ) : ∃ (ι : Type) (_ : Fintype ι) (p : ι → MvPolynomial (Fin 3) ℝ) (c : ℕ), 0 < c ∧
    c * qP l = ∑ i, rename .inl (p i) * rename .inr (p i) := by
  induction l with
  --> ⊢ ∃ ι x p c, 0 < c ∧ ↑c * qP 0 = ∑ i, (rename Sum.inl) (p i) * (rename Sum.inr) (p i)
  | zero => exact ⟨Unit, inferInstance, 1, 1, by simp [qP, qu]⟩
  | succ l ih =>
    --> ih : ∃ ι x p c, 0 < c ∧ ↑c * qP l = ∑ i, (rename Sum.inl) (p i) * (rename Sum.inr) (p i)
    --> ⊢ ∃ ι x p c, 0 < c ∧ ↑c * qP (l + 1) = ∑ i, (rename Sum.inl) (p i) * (rename Sum.inr) (p i)
    obtain ⟨ι, _, p, c, hc, h⟩ := ih
    --> ι : Type;  w✝ : Fintype ι;  p : ι → MvPolynomial (Fin 3) ℝ;  c : ℕ;  hc : 0 < c
    --> h : ↑c * qP l = ∑ i, (rename Sum.inl) (p i) * (rename Sum.inr) (p i)
    refine ⟨Fin 3 × ι, inferInstance, fun z => ((2 * l + 1 : ℕ) : MvPolynomial (Fin 3) ℝ) * X z.1 * p z.2 -
      (∑ a, X a * X a) * pderiv z.1 (p z.2), c * (2 * l + 1), by positivity, ?_⟩
    --> ⊢ ↑(c * (2 * l + 1)) * qP (l + 1) = ∑ i, (rename Sum.inl) ((fun z => ↑(2 * l + 1) * X z.1 * p z.2 - (∑ a, X a * X a) * (pderiv z.1) (p z.2)) i) * (rename Sum.inr) ((fun z => ↑(2 * l + 1) * X z.1 * p z.2 - (∑ a, X a * X a) * (pderiv z.1) (p z.2)) i)
    rw [Nat.cast_mul c, mul_assoc, ← raise_q, mul_sum, Fintype.sum_prod_type]
    --> ⊢ ∑ i, ↑c * raise l (Sum.inr i) bP (raise l (Sum.inl i) aP (qP l)) = ∑ x, ∑ y, (rename Sum.inl) (… (x, y)) * (rename Sum.inr) (… (x, y))
    simp only [← raise_mul, h, raise_sum]
    --> ⊢ ∑ x, ∑ j, raise l (Sum.inr x) bP (raise l (Sum.inl x) aP ((rename Sum.inl) (p j) * (rename Sum.inr) (p j))) = ∑ x, ∑ x_1, (rename Sum.inl) (↑(2 * l + 1) * X x * p x_1 - (∑ a, X a * X a) * (pderiv x) (p x_1)) * (rename Sum.inr) (↑(2 * l + 1) * X x * p x_1 - (∑ a, X a * X a) * (pderiv x) (p x_1))
    refine sum_congr rfl fun a _ => sum_congr rfl fun i _ => ?_
    --> a : Fin 3;  x✝¹ : a ∈ univ;  i : ι;  x✝ : i ∈ univ
    --> ⊢ raise l (Sum.inr a) bP (raise l (Sum.inl a) aP ((rename Sum.inl) (p i) * (rename Sum.inr) (p i))) = (rename Sum.inl) (↑(2 * l + 1) * X a * p i - (∑ a, X a * X a) * (pderiv a) (p i)) * (rename Sum.inr) (↑(2 * l + 1) * X a * p i - (∑ a, X a * X a) * (pderiv a) (p i))
    have Z (f : MvPolynomial (Fin 3) ℝ) : pderiv (.inl a) (rename .inr f : Po) = 0 ∧ pderiv (.inr a) (rename .inl f : Po) = 0 := by
      clear h; induction f using MvPolynomial.induction_on <;> simp_all
    simp only [raise, map_sub, pderiv_mul, Z, map_add, Derivation.map_natCast, dya, pderiv_rename Sum.inl_injective,
      pderiv_rename Sum.inr_injective, pderiv_X_of_ne Sum.inl_ne_inr, map_zero, map_mul, map_sum, rename_X, map_natCast]
    rw [← aP, ← bP]; ring

def Q (l : ℕ) (s P : ℝ) : ℝ := (qu s P l).1 / l.factorial

def dot (a b : V) : ℝ := a 0 * b 0 + a 1 * b 1 + a 2 * b 2
lemma dot_comm (a b) : dot a b = dot b a := by unfold dot; ring

lemma Q_psd {ι : Type} (l : ℕ) (y : ι → V) (S : Finset ι) (w : ι → ℝ) :
    0 ≤ ∑ j ∈ S, ∑ k ∈ S, w j * w k * Q l (dot (y j) (y k)) (dot (y j) (y j) * dot (y k) (y k)) := by
  obtain ⟨κ, _, p, c, hc, h⟩ := q_gram l
  --> κ : Type;  w✝ : Fintype κ;  p : κ → MvPolynomial (Fin 3) ℝ;  c : ℕ;  hc : 0 < c
  --> h : ↑c * qP l = ∑ i, (rename Sum.inl) (p i) * (rename Sum.inr) (p i)
  have E (a b : V) : Q l (dot a b) (dot a a * dot b b) = (∑ i, eval a (p i) * eval b (p i)) / c / l.factorial := by
    have := congrArg (eval (Sum.elim a b)) h
    --> this : (eval (Sum.elim a b)) (↑c * qP l) = (eval (Sum.elim a b)) (∑ i, (rename Sum.inl) (p i) * (rename Sum.inr) (p i))
    simp only [map_mul, map_sum, eval_rename, Sum.elim_comp_inl, Sum.elim_comp_inr, map_natCast, qP, qu_map] at this
    --> this : ↑c * (qu ((eval (Sum.elim a b)) sP) ((eval (Sum.elim a b)) aP * (eval (Sum.elim a b)) bP) l).1 = ∑ x, (eval a) (p x) * (eval b) (p x)
    rw [← this, mul_div_cancel_left₀ _ (by positivity), Q]
    --> ⊢ (qu (dot a b) (dot a a * dot b b) l).1 / ↑l.factorial = (qu ((eval (Sum.elim a b)) sP) ((eval (Sum.elim a b)) aP * (eval (Sum.elim a b)) bP) l).1 / ↑l.factorial
    simp [sP, aP, bP, dot, Fin.sum_univ_three]
  simp only [E, ← mul_div_assoc, ← sum_div]
  --> ⊢ 0 ≤ (∑ i ∈ S, ∑ i_1 ∈ S, w i * w i_1 * ∑ i_2, (eval (y i)) (p i_2) * (eval (y i_1)) (p i_2)) / ↑c / ↑l.factorial
  refine div_nonneg (div_nonneg ?_ (by positivity)) (by positivity)
  --> ⊢ 0 ≤ ∑ i ∈ S, ∑ i_1 ∈ S, w i * w i_1 * ∑ i_2, (eval (y i)) (p i_2) * (eval (y i_1)) (p i_2)
  simp only [mul_sum, sum_comm (s := S) (t := (univ : Finset κ))]
  --> ⊢ 0 ≤ ∑ y_1, ∑ x ∈ S, ∑ x_1 ∈ S, w x * w x_1 * ((eval (y x)) (p y_1) * (eval (y x_1)) (p y_1))
  refine sum_nonneg fun i _ => (mul_self_nonneg (∑ j ∈ S, w j * eval (y j) (p i))).trans_eq ?_
  --> i : κ;  x✝ : i ∈ univ
  --> ⊢ (∑ j ∈ S, w j * (eval (y j)) (p i)) * ∑ j ∈ S, w j * (eval (y j)) (p i) = ∑ x ∈ S, ∑ x_1 ∈ S, w x * w x_1 * ((eval (y x)) (p i) * (eval (y x_1)) (p i))
  rw [sum_mul_sum]; /-> ⊢ ∑ i_1 ∈ S, ∑ j ∈ S, w i_1 * (eval (y i_1)) (p i) * (w j * (eval (y j)) (p i)) = … -/ exact sum_congr rfl fun _ _ => sum_congr rfl fun _ _ => by ring
end

lemma Q_zero (s P) : Q 0 s P = 1 := by simp [Q, qu]
lemma Q_one (s P) : Q 1 s P = s := by simp [Q, qu]
lemma Q_rec (l s P) : Q (l + 2) s P = ((2 * l + 3) * (s * Q (l + 1) s P) - (l + 1) * (P * Q l s P)) / (l + 2) := by
  simp only [Q]; rw [qu_rec]; simp only [Nat.factorial_succ]; push_cast; field_simp; /-> ⊢ ((2 * ↑l + 3) * s * (qu s P (l + 1)).1 - (↑l + 1) ^ 2 * P * (qu s P l).1) * (↑l + 2) = ((2 * ↑l + 3) * s * (qu s P (l + 1)).1 - (↑l + 1) ^ 2 * P * (qu s P l).1) * (↑l + 1 + 1) -/ ring

def kernel (nl nr : ℕ) (ψ : ℕ → ℕ → ℝ → ℝ) (A B C : ℝ) : ℝ :=
  ∑ l ∈ range nl, ∑ r ∈ range nr, ψ l r A * ψ l r B * Q l ((A + B - C) / 2) (A * B)

lemma kernel_symm (nl nr ψ A B C) : kernel nl nr ψ A B C = kernel nl nr ψ B A C := by
  simp only [kernel, add_comm A, mul_comm A, mul_comm (ψ _ _ A)]

/-- A positive semidefinite quadratic form in a constant and in weights on particles. -/
def Psd {ι : Type} (c : ℝ) (g : ι → ℝ) (K : ι → ι → ℝ) : Prop := ∀ (S : Finset ι) (t : ℝ) (x : ι → ℝ),
  0 ≤ t ^ 2 * c + ∑ j ∈ S, t * x j * g j + ∑ j ∈ S, ∑ k ∈ S, x j * x k * K j k

lemma psd_sum {ι : Type} {nl : ℕ} (h : 1 ≤ nl) (nr) (ψ : ℕ → ℕ → ι → ℝ) (e : ℕ → ℝ) {Z : ℕ → ι → ι → ℝ}
    (hZ : ∀ l S (w : ι → ℝ), 0 ≤ ∑ j ∈ S, ∑ k ∈ S, w j * w k * Z l j k) (h0 : ∀ j k, Z 0 j k = 1) :
    Psd (∑ r ∈ range nr, e r ^ 2) (fun j => 2 * ∑ r ∈ range nr, e r * ψ 0 r j)
      fun j k => ∑ l ∈ range nl, ∑ r ∈ range nr, ψ l r j * ψ l r k * Z l j k := by
  intro S t x
  --> S : Finset ι;  t : ℝ;  x : ι → ℝ
  --> ⊢ 0 ≤ t ^ 2 * ∑ r ∈ range nr, e r ^ 2 + ∑ j ∈ S, t * x j * … j + ∑ j ∈ S, ∑ k ∈ S, x j * x k * (fun j k => …) j k
  have E (l r j k) : x j * x k * (ψ l r j * ψ l r k * Z l j k) = x j * ψ l r j * (x k * ψ l r k) * Z l j k := by ring
  have F (r j) : t * x j * (2 * (e r * ψ 0 r j)) = 2 * t * e r * (x j * ψ 0 r j) := by ring
  simp only [mul_sum, E, F, sum_comm (s := S) (t := range _)]
  --> ⊢ 0 ≤ ∑ i ∈ range nr, t ^ 2 * e i ^ 2 + ∑ y ∈ range nr, ∑ x_1 ∈ S, 2 * t * e y * (x x_1 * ψ 0 y x_1) + ∑ x_1 ∈ range nl, ∑ y ∈ range nr, ∑ x_2 ∈ S, ∑ x_3 ∈ S, x x_2 * ψ x_1 y x_2 * (x x_3 * ψ x_1 y x_3) * Z x_1 x_2 x_3
  refine le_trans ?_ (add_le_add le_rfl (single_le_sum (fun l _ => sum_nonneg fun r _ => hZ l S _) (mem_range.2 h)))
  --> ⊢ 0 ≤ … + ∑ i ∈ range nr, ∑ j ∈ S, ∑ k ∈ S, x j * ψ 0 i j * (x k * ψ 0 i k) * Z 0 j k
  simp only [h0, mul_one, ← mul_sum S, ← sum_mul S]
  --> ⊢ 0 ≤ ∑ i ∈ range nr, t ^ 2 * e i ^ 2 + ∑ x_1 ∈ range nr, 2 * t * e x_1 * ∑ i ∈ S, x i * ψ 0 x_1 i + ∑ x_1 ∈ range nr, (∑ i ∈ S, x i * ψ 0 x_1 i) * ∑ i ∈ S, x i * ψ 0 x_1 i
  rw [← sum_add_distrib, ← sum_add_distrib]
  --> ⊢ 0 ≤ ∑ x_1 ∈ range nr, (t ^ 2 * e x_1 ^ 2 + … + …)
  exact sum_nonneg fun r _ => by nlinarith [sq_nonneg (t * e r + ∑ j ∈ S, x j * ψ 0 r j)]

lemma dot_side (a b : V) : dot (side • a) (side • b) = (d2 a + d2 b - d2 (a - b)) / 2 := by
  simp [dot, d2, Fin.sum_univ_three]; /-> ⊢ side * a 0 * (side * b 0) + side * a 1 * (side * b 1) + side * a 2 * (side * b 2) = (side ^ 2 * (a 0 ^ 2 + a 1 ^ 2 + a 2 ^ 2) + side ^ 2 * (b 0 ^ 2 + b 1 ^ 2 + b 2 ^ 2) - side ^ 2 * ((a 0 - b 0) ^ 2 + (a 1 - b 1) ^ 2 + (a 2 - b 2) ^ 2)) / 2 -/ ring

lemma kernel_sos {ι : Type} {nl : ℕ} (h : 1 ≤ nl) (nr ψ) (e : ℕ → ℝ) (S : Finset ι) (y : ι → V) :
    0 ≤ ∑ r ∈ range nr, e r ^ 2 + 2 * ∑ j ∈ S, ∑ r ∈ range nr, e r * ψ 0 r (d2 (y j)) +
      ∑ j ∈ S, ∑ k ∈ S, kernel nl nr ψ (d2 (y j)) (d2 (y k)) (d2 (y j - y k)) := by
  simpa [dot_side, kernel, mul_sum] using psd_sum h nr (fun l r j => ψ l r (d2 (y j))) e
    (fun l => Q_psd l fun j => side • y j) (fun _ _ => Q_zero _ _) S 1 1

def her (A B C : ℝ) : ℝ := 4 * A * B - (A + B - C) ^ 2

lemma her_nonneg (x y z : V) : 0 ≤ her (d2 (x - y)) (d2 (x - z)) (d2 (y - z)) := by
  have := sub_nonneg.2 (sum_mul_sq_le_sq_mul_sq univ (x - y) (x - z))
  --> this : 0 ≤ (∑ i, (x - y) i ^ 2) * ∑ i, (x - z) i ^ 2 - (∑ i, (x - y) i * (x - z) i) ^ 2
  refine (mul_nonneg (by positivity : 0 ≤ 4 * side ^ 4) this).trans_eq ?_
  --> ⊢ 4 * side ^ 4 * ((∑ i, (x - y) i ^ 2) * ∑ i, (x - z) i ^ 2 - (∑ i, (x - y) i * (x - z) i) ^ 2) = …
  simp only [her, d2, Fin.sum_univ_three, Pi.sub_apply]; ring

lemma triples {N} (S : Finset (Fin N)) (d : Fin N → Fin N → ℝ) (hd : ∀ i j, d i j = d j i) (F : Fin N → Fin N → Fin N → ℝ)
    (hs : ∀ i j k, F i j k = F i k j)
    (hT : ∀ i j k, i ≠ j → d i j ≤ d i k → d i k ≤ d j k → F i j k + F k i j + F j k i ≤ 0) :
    ∑ i ∈ S, ∑ j ∈ S.erase i, ∑ k ∈ (S.erase i).erase j, F i j k ≤ 0 := by
  let G (i j k : Fin N) := if j ≠ i then if k ≠ i then if k ≠ j then F i j k else 0 else 0 else 0
  have H : ∑ i ∈ S, ∑ j ∈ S, ∑ k ∈ S, (G i j k + G j k i + G k i j) ≤ 0 := by
    refine sum_nonpos fun i _ => sum_nonpos fun j _ => sum_nonpos fun k _ => ?_
    --> i : Fin N;  x✝² : i ∈ S;  j : Fin N;  x✝¹ : j ∈ S;  k : Fin N;  x✝ : k ∈ S
    --> ⊢ G i j k + G j k i + G k i j ≤ 0
    rcases eq_or_ne i j with rfl | a; /-> ⊢ G i i k + G i k i + G k i i ≤ 0 -/ · simp [G]
    --> a : i ≠ j
    rcases eq_or_ne i k with rfl | b; /-> ⊢ G i j i + G j i i + G i i j ≤ 0 -/ · simp [G]
    --> b : i ≠ k
    rcases eq_or_ne j k with rfl | c; /-> b : i ≠ j  ⊢ G i j j + G j j i + G j i j ≤ 0 -/ · simp [G]
    --> c : j ≠ k
    simp only [G, if_pos a, if_pos b, if_pos c, if_pos a.symm, if_pos b.symm, if_pos c.symm]
    --> ⊢ F i j k + F j k i + F k i j ≤ 0
    have := hs i j k; have := hs j k i; have := hs k i j; have := hd i j; have := hd i k; have := hd j k
    --> this✝⁴ : F i j k = F i k j;  this✝³ : F j k i = F j i k;  this✝² : F k i j = F k j i
    --> this✝¹ : d i j = d j i;  this✝ : d i k = d k i;  this : d j k = d k j
    rcases le_total (d i j) (d i k) with h1 | h1 <;> rcases le_total (d i k) (d j k) with h2 | h2
    --> h1 : d i j ≤ d i k;  h2 : d i k ≤ d j k
    · linarith [hT i j k a h1 h2]
    --> h1 : d i j ≤ d i k;  h2 : d j k ≤ d i k
    · rcases le_total (d i j) (d j k) with h3 | h3
      --> h3 : d i j ≤ d j k
      · linarith [hT j i k a.symm (by linarith) (by linarith)]
      --> h3 : d j k ≤ d i j
      · linarith [hT j k i c (by linarith) (by linarith)]
    --> h1 : d i k ≤ d i j;  h2 : d i k ≤ d j k
    · rcases le_total (d i j) (d j k) with h3 | h3
      --> h3 : d i j ≤ d j k
      · linarith [hT i k j b (by linarith) (by linarith)]
      --> h3 : d j k ≤ d i j
      · linarith [hT k i j b.symm (by linarith) (by linarith)]
    --> h1 : d i k ≤ d i j;  h2 : d j k ≤ d i k
    · linarith [hT k j i c.symm (by linarith) (by linarith)]
  have cyc (g : Fin N → Fin N → Fin N → ℝ) : ∑ i ∈ S, ∑ j ∈ S, ∑ k ∈ S, g j k i = ∑ i ∈ S, ∑ j ∈ S, ∑ k ∈ S, g i j k := by
    rw [sum_comm]; /-> ⊢ ∑ y ∈ S, ∑ x ∈ S, ∑ k ∈ S, g y k x = ∑ i ∈ S, ∑ j ∈ S, ∑ k ∈ S, g i j k -/ exact sum_congr rfl fun _ _ => sum_comm
  simp only [sum_add_distrib] at H
  --> H : ∑ x ∈ S, ∑ x_1 ∈ S, ∑ x_2 ∈ S, G x x_1 x_2 + ∑ x ∈ S, ∑ x_1 ∈ S, ∑ x_2 ∈ S, G x_1 x_2 x + ∑ x ∈ S, ∑ x_1 ∈ S, ∑ x_2 ∈ S, G x_2 x x_1 ≤ 0
  have : ∑ i ∈ S, ∑ j ∈ S, ∑ k ∈ S, G i j k ≤ 0 := by linarith [cyc G, cyc fun i j k => G k i j]
  simpa only [G, ← filter_ne', sum_filter, sum_ite_irrel, sum_const_zero] using this

lemma pairs_comm {N} (S : Finset (Fin N)) (f : Fin N → Fin N → ℝ) :
    ∑ j ∈ S, ∑ k ∈ S.erase j, f k j = ∑ j ∈ S, ∑ k ∈ S.erase j, f j k :=
  sum_comm' fun _ _ => by simp only [mem_erase]; /-> ⊢ x✝¹ ∈ S ∧ x✝ ≠ x✝¹ ∧ x✝ ∈ S ↔ (x✝¹ ≠ x✝ ∧ x✝¹ ∈ S) ∧ x✝ ∈ S -/ tauto

/-- An inequality that holds for the neighbours of any particle. -/
def Local (c : ℝ) (g : ℝ → ℝ) (G : ℝ → ℝ → ℝ → ℝ) : Prop := ∀ N (U : Finset (Fin N)) (y : Fin N → V),
  (∀ j ∈ U, 0 < d2 (y j)) → 0 ≤ c + ∑ j ∈ U, g (d2 (y j)) + ∑ j ∈ U, ∑ k ∈ U.erase j, G (d2 (y j)) (d2 (y k)) (d2 (y j - y k))

/-- In a smallest counterexample, no particle can be removed with profit. `h` multiplies that inequality. -/
theorem stable {nl : ℕ} (hl : 1 ≤ nl) (nr ψ) (e : ℕ → ℝ) (R μ : ℝ) (w h u : ℝ → ℝ) (K : ℝ → ℝ → ℝ → ℝ)
    {c g G} (hL : Local c g G) (hμ : μ = ∑ r ∈ range nr, e r ^ 2 + c)
    (hK : ∀ A B C, K A B C = 2 * kernel nl nr ψ A B C - h A * u B - u A * h B)
    (near : ∀ A, 0 < A → A ≤ R → 0 ≤ h A ∧ u A ≤ w A ∧
      K A A 0 + (4 * ∑ r ∈ range nr, e r * ψ 0 r A - 2 * μ * h A) + 2 * g A ≤ w A)
    (far : ∀ A, R < A → 0 ≤ w A)
    (W : ℝ → ℝ → ℝ → ℝ) (hW : ∀ A B C, 0 < A → 0 < B →
      W A B C = if A ≤ R then if B ≤ R then K A B C + G A B C + G B A C else 0 else 0)
    (hT : ∀ A B C, 0 < A → A ≤ B → B ≤ C → 0 ≤ her A B C → B ≤ R → W A B C + W B C A + W C A B ≤ 0) : Stable w μ := by
  intro N x hx
  --> N : ℕ;  x : Fin N → V;  hx : Function.Injective x
  --> ⊢ 0 ≤ ∑ i, (2 * μ + ∑ j ∈ univ.erase i, w (d2 (x i - x j)))
  generalize (univ : Finset (Fin N)) = S
  --> S : Finset (Fin N)  ⊢ 0 ≤ ∑ i ∈ S, (2 * μ + ∑ j ∈ S.erase i, w (d2 (x i - x j)))
  induction S using Finset.strongInduction with | H S ih => ?_
  --> ih : ∀ t ⊂ S, 0 ≤ ∑ i ∈ t, (2 * μ + ∑ j ∈ t.erase i, w (d2 (x i - x j)))
  by_cases! H : ∃ i ∈ S, 0 ≤ μ + ∑ j ∈ S.erase i, w (d2 (x i - x j))
  --> H : ∃ i ∈ S, 0 ≤ μ + ∑ j ∈ S.erase i, w (d2 (x i - x j))
  · obtain ⟨i, hi, H⟩ := H
    --> i : Fin N;  hi : i ∈ S;  H : 0 ≤ μ + ∑ j ∈ S.erase i, w (d2 (x i - x j))
    have := ih _ (erase_ssubset hi)
    --> this : 0 ≤ ∑ i_1 ∈ S.erase i, (2 * μ + ∑ j ∈ (S.erase i).erase i_1, w (d2 (x i_1 - x j)))
    have E : ∀ k ∈ S.erase i, 2 * μ + ∑ j ∈ S.erase k, w (d2 (x k - x j)) =
        w (d2 (x i - x k)) + (2 * μ + ∑ j ∈ (S.erase i).erase k, w (d2 (x k - x j))) := fun k hk => by
      --> k : Fin N;  hk : k ∈ S.erase i
      --> ⊢ 2 * μ + ∑ j ∈ S.erase k, w (d2 (x k - x j)) = w (d2 (x i - x k)) + (2 * μ + ∑ j ∈ (S.erase i).erase k, w (d2 (x k - x j)))
      rw [← add_sum_erase (S.erase k) _ (mem_erase.2 ⟨(ne_of_mem_erase hk).symm, hi⟩), erase_right_comm, d2_comm]; /-> ⊢ 2 * μ + (w (d2 (x i - x k)) + ∑ x_1 ∈ (S.erase i).erase k, w (d2 (x k - x x_1))) = … -/ ring
    rw [← add_sum_erase _ _ hi, sum_congr rfl E, sum_add_distrib]; /-> ⊢ 0 ≤ 2 * μ + ∑ j ∈ S.erase i, w (d2 (x i - x j)) + (∑ x_1 ∈ S.erase i, w (d2 (x i - x x_1)) + ∑ x_1 ∈ S.erase i, (2 * μ + ∑ j ∈ (S.erase i).erase x_1, w (d2 (x x_1 - x j)))) -/ linarith
  --> H : ∀ i ∈ S, μ + ∑ j ∈ S.erase i, w (d2 (x i - x j)) < 0
  let W' (A B C : ℝ) := if A ≤ R then if B ≤ R then K A B C + G A B C + G B A C else 0 else 0
  have T := triples S (fun i j => d2 (x i - x j)) (fun _ _ => d2_comm _ _)
    (fun i j k => W' (d2 (x i - x j)) (d2 (x i - x k)) (d2 (x j - x k)))
    (fun i j k => by
      --> i j k : Fin N
      --> ⊢ W' (d2 (x i - x j)) (d2 (x i - x k)) (d2 (x j - x k)) = W' (d2 (x i - x k)) (d2 (x i - x j)) (d2 (x k - x j))
      simp only [W', hK]; rw [kernel_symm, d2_comm (x j) (x k)]; split_ifs <;> ring)
    (fun i j k n a b => by
      --> i j k : Fin N;  n : i ≠ j;  a : d2 (x i - x j) ≤ d2 (x i - x k);  b : d2 (x i - x k) ≤ d2 (x j - x k)
      --> ⊢ W' (d2 (x i - x j)) (d2 (x i - x k)) (d2 (x j - x k)) + W' (d2 (x k - x i)) (d2 (x k - x j)) (d2 (x i - x j)) + W' (d2 (x j - x k)) (d2 (x j - x i)) (d2 (x k - x i)) ≤ 0
      have p := d2_pos (sub_ne_zero.2 (hx.ne n))
      --> p : 0 < d2 (x i - x j)
      have q := p.trans_le a
      --> q : 0 < d2 (x i - x k)
      have r := q.trans_le b
      --> r : 0 < d2 (x j - x k)
      simp only [d2_comm (x j) (x i), d2_comm (x k) (x i), d2_comm (x k) (x j)]
      --> ⊢ … + W' (d2 (x i - x k)) (d2 (x j - x k)) (d2 (x i - x j)) + W' (d2 (x j - x k)) (d2 (x i - x j)) (d2 (x i - x k)) ≤ 0
      rcases le_or_gt (d2 (x i - x k)) R with l | l
      --> l : d2 (x i - x k) ≤ R
      · have := hT _ _ _ p a b (her_nonneg _ _ _) l
        --> this : W (d2 (x i - x j)) (d2 (x i - x k)) (d2 (x j - x k)) + W (d2 (x i - x k)) (d2 (x j - x k)) (d2 (x i - x j)) + W (d2 (x j - x k)) (d2 (x i - x j)) (d2 (x i - x k)) ≤ 0
        rwa [hW _ _ _ p q, hW _ _ _ q r, hW _ _ _ r p] at this
      --> l : R < d2 (x i - x k)
      · simp [W', l.not_ge, (l.trans_le b).not_ge])
  --> T : ∑ i ∈ S, ∑ j ∈ S.erase i, ∑ k ∈ (S.erase i).erase j, W' (d2 (x i - x j)) (d2 (x i - x k)) (d2 (x j - x k)) ≤ 0
  refine (neg_nonneg.2 T).trans ?_
  --> ⊢ -∑ i ∈ S, ∑ j ∈ S.erase i, ∑ k ∈ (S.erase i).erase j, W' (d2 (x i - x j)) (d2 (x i - x k)) (d2 (x j - x k)) ≤ …
  rw [← sum_neg_distrib]
  --> ⊢ ∑ x_1 ∈ S, -∑ j ∈ S.erase x_1, ∑ k ∈ (S.erase x_1).erase j, W' (d2 (x x_1 - x j)) (d2 (x x_1 - x k)) (d2 (x j - x k)) ≤ …
  refine sum_le_sum fun i hi => ?_
  --> i : Fin N;  hi : i ∈ S
  --> ⊢ -∑ j ∈ S.erase i, ∑ k ∈ (S.erase i).erase j, W' (d2 (x i - x j)) (d2 (x i - x k)) (d2 (x j - x k)) ≤ 2 * μ + ∑ j ∈ S.erase i, w (d2 (x i - x j))
  simp only [W', sum_ite_irrel, sum_const_zero]
  --> ⊢ (-∑ x_1 ∈ S.erase i, if d2 (x i - x x_1) ≤ R then ∑ x_2 ∈ (S.erase i).erase x_1, if d2 (x i - x x_2) ≤ R then K (d2 (x i - x x_1)) (d2 (x i - x x_2)) (d2 (x x_1 - x x_2)) + G (d2 (x i - x x_1)) (d2 (x i - x x_2)) (d2 (x x_1 - x x_2)) + G (d2 (x i - x x_2)) (d2 (x i - x x_1)) (d2 (x x_1 - x x_2)) else 0 else 0) ≤ …
  simp only [← sum_filter, filter_erase _ _ (S.erase i)]
  --> ⊢ -∑ a ∈ S.erase i with d2 (x i - x a) ≤ R, ∑ x_1 ∈ {a ∈ S.erase i | d2 (x i - x a) ≤ R}.erase a, (K (d2 (x i - x a)) (d2 (x i - x x_1)) (d2 (x a - x x_1)) + G (d2 (x i - x a)) (d2 (x i - x x_1)) (d2 (x a - x x_1)) + G (d2 (x i - x x_1)) (d2 (x i - x a)) (d2 (x a - x x_1))) ≤ …
  set U := (S.erase i).filter fun j => d2 (x i - x j) ≤ R
  --> ⊢ -∑ a ∈ U, ∑ x_1 ∈ U.erase a, … ≤ …
  have p (j) (hj : j ∈ U) := d2_pos (sub_ne_zero.2 (hx.ne (ne_of_mem_erase (mem_filter.1 hj).1).symm))
  --> p : ∀ j ∈ U, 0 < d2 (x i - x j)
  have n (j) (hj : j ∈ U) := near _ (p j hj) (mem_filter.1 hj).2
  --> n : ∀ j ∈ U, 0 ≤ h (d2 (x i - x j)) ∧ u (d2 (x i - x j)) ≤ w (d2 (x i - x j)) ∧ K (d2 (x i - x j)) (d2 (x i - x j)) 0 + (4 * ∑ r ∈ range nr, e r * ψ 0 r (d2 (x i - x j)) - 2 * μ * h (d2 (x i - x j))) + 2 * g (d2 (x i - x j)) ≤ w (d2 (x i - x j))
  have L := hL N U (fun j => x i - x j) p
  --> L : 0 ≤ c + ∑ j ∈ U, g (d2 (x i - x j)) + ∑ j ∈ U, ∑ k ∈ U.erase j, G (d2 (x i - x j)) (d2 (x i - x k)) (d2 (x i - x j - (x i - x k)))
  have L' := pairs_comm U fun j k => G (d2 (x i - x j)) (d2 (x i - x k)) (d2 (x k - x j))
  --> L' : ∑ j ∈ U, ∑ k ∈ U.erase j, G (d2 (x i - x k)) (d2 (x i - x j)) (d2 (x j - x k)) = ∑ j ∈ U, ∑ k ∈ U.erase j, G (d2 (x i - x j)) (d2 (x i - x k)) (d2 (x k - x j))
  have W : ∑ j ∈ U, w (d2 (x i - x j)) ≤ ∑ j ∈ S.erase i, w (d2 (x i - x j)) :=
    sum_le_sum_of_subset_of_nonneg (filter_subset _ _) fun j a b => far _ (not_le.1 fun c => b (mem_filter.2 ⟨a, c⟩))
  have A := kernel_sos hl nr ψ e U fun j => x i - x j
  --> A : 0 ≤ ∑ r ∈ range nr, e r ^ 2 + 2 * ∑ j ∈ U, ∑ r ∈ range nr, e r * ψ 0 r (d2 (x i - x j)) + ∑ j ∈ U, ∑ k ∈ U, kernel nl nr ψ (d2 (x i - x j)) (d2 (x i - x k)) (d2 (x i - x j - (x i - x k)))
  have B := sum_le_sum fun j hj => (n j hj).2.2
  --> B : ∑ i_1 ∈ U, (K (d2 (x i - x i_1)) (d2 (x i - x i_1)) 0 + (4 * ∑ r ∈ range nr, e r * ψ 0 r (d2 (x i - x i_1)) - 2 * μ * h (d2 (x i - x i_1))) + 2 * g (d2 (x i - x i_1))) ≤ ∑ i_1 ∈ U, w (d2 (x i - x i_1))
  have C := mul_nonpos_of_nonneg_of_nonpos (sum_nonneg fun j hj => (n j hj).1)
    (show μ + ∑ j ∈ U, u (d2 (x i - x j)) ≤ 0 by linarith [H i hi, sum_le_sum fun j hj => (n j hj).2.1])
  --> C : (∑ i_1 ∈ U, h (d2 (x i - x i_1))) * (μ + ∑ j ∈ U, u (d2 (x i - x j))) ≤ 0
  have E (j k) : d2 (x i - x j - (x i - x k)) = d2 (x j - x k) := by rw [sub_sub_sub_cancel_left, d2_comm]
  have D := sum_congr (s₁ := U) rfl fun j hj => sum_erase_eq_sub (f := fun k => K (d2 (x i - x j)) (d2 (x i - x k)) (d2 (x j - x k))) hj
  --> D : ∑ j ∈ U, ∑ x_1 ∈ U.erase j, K (d2 (x i - x j)) (d2 (x i - x x_1)) (d2 (x j - x x_1)) = ∑ j ∈ U, (∑ x_1 ∈ U, K (d2 (x i - x j)) (d2 (x i - x x_1)) (d2 (x j - x x_1)) - K (d2 (x i - x j)) (d2 (x i - x j)) (d2 (x j - x j)))
  have L2 := L
  --> L2 : 0 ≤ c + ∑ j ∈ U, g (d2 (x i - x j)) + ∑ j ∈ U, ∑ k ∈ U.erase j, G (d2 (x i - x j)) (d2 (x i - x k)) (d2 (x i - x j - (x i - x k)))
  simp only [sub_sub_sub_cancel_left] at L
  --> L : 0 ≤ c + ∑ j ∈ U, g (d2 (x i - x j)) + ∑ x_1 ∈ U, ∑ x_2 ∈ U.erase x_1, G (d2 (x i - x x_1)) (d2 (x i - x x_2)) (d2 (x x_2 - x x_1))
  simp only [E] at L2
  --> L2 : 0 ≤ c + ∑ j ∈ U, g (d2 (x i - x j)) + ∑ x_1 ∈ U, ∑ x_2 ∈ U.erase x_1, G (d2 (x i - x x_1)) (d2 (x i - x x_2)) (d2 (x x_1 - x x_2))
  simp only [sum_add_distrib]
  --> ⊢ -(∑ x_1 ∈ U, ∑ x_2 ∈ U.erase x_1, K (d2 (x i - x x_1)) (d2 (x i - x x_2)) (d2 (x x_1 - x x_2)) + ∑ x_1 ∈ U, ∑ x_2 ∈ U.erase x_1, G (d2 (x i - x x_1)) (d2 (x i - x x_2)) (d2 (x x_1 - x x_2)) + ∑ x_1 ∈ U, ∑ x_2 ∈ U.erase x_1, G (d2 (x i - x x_2)) (d2 (x i - x x_1)) (d2 (x x_1 - x x_2))) ≤ …
  rw [D]
  --> ⊢ -(∑ j ∈ U, (∑ x_1 ∈ U, K (d2 (x i - x j)) (d2 (x i - x x_1)) (d2 (x j - x x_1)) - K (d2 (x i - x j)) (d2 (x i - x j)) (d2 (x j - x j))) + … + …) ≤ …
  simp only [E, hK, sub_self, d2_zero, sum_add_distrib, sum_sub_distrib, ← mul_sum, ← sum_mul] at A B ⊢
  --> A : 0 ≤ … + ∑ x_1 ∈ U, ∑ x_2 ∈ U, kernel nl nr ψ (d2 (x i - x x_1)) (d2 (x i - x x_2)) (d2 (x x_1 - x x_2))
  --> B : 2 * ∑ i_1 ∈ U, kernel nl nr ψ (d2 (x i - x i_1)) (d2 (x i - x i_1)) 0 - ∑ x_1 ∈ U, h (d2 (x i - x x_1)) * u (d2 (x i - x x_1)) - ∑ x_1 ∈ U, u (d2 (x i - x x_1)) * h (d2 (x i - x x_1)) + (4 * ∑ i_1 ∈ U, … - 2 * μ * ∑ i_1 ∈ U, h (d2 (x i - x i_1))) + 2 * ∑ i_1 ∈ U, g (d2 (x i - x i_1)) ≤ ∑ i_1 ∈ U, w (d2 (x i - x i_1))
  --> ⊢ (long)
  linarith

end
end Jellium

/-! ## An inequality for the first shell, from sums of squares about the axis to each neighbour -/
namespace Jellium
noncomputable section
open Finset

/-- `cos mφ (sin θ sin θ')^m`, where `u = cos θ`, `v = cos θ'`, and `t` is the third cosine. -/
def Ch : ℕ → ℝ → ℝ → ℝ → ℝ
  | 0, _, _, _ => 1
  | 1, u, v, t => t - u * v
  | m + 2, u, v, t => 2 * (t - u * v) * Ch (m + 1) u v t - (1 - u ^ 2) * (1 - v ^ 2) * Ch m u v t

lemma Ch_symm (m u v t) : Ch m u v t = Ch m v u t := by
  induction m using Nat.twoStepInduction with
  --> ⊢ Ch 0 u v t = Ch 0 v u t
  | zero => rfl
  --> ⊢ Ch 1 u v t = Ch 1 v u t
  | one => simp [Ch, mul_comm]
  --> a : Ch m u v t = Ch m v u t;  b : Ch (m + 1) u v t = Ch (m + 1) v u t
  --> ⊢ Ch (m + 2) u v t = Ch (m + 2) v u t
  | more m a b => simp only [Ch, a, b]; /-> ⊢ 2 * (t - u * v) * Ch (m + 1) v u t - (1 - u ^ 2) * (1 - v ^ 2) * Ch m v u t = 2 * (t - v * u) * Ch (m + 1) v u t - (1 - v ^ 2) * (1 - u ^ 2) * Ch m v u t -/ ring

lemma frame {n : V} (h : dot n n = 1) : ∃ a b : V → ℝ, ∀ x y, dot x y - dot n x * dot n y = a x * a y + b x * b y := by
  unfold dot at *
  --> h : n 0 * n 0 + n 1 * n 1 + n 2 * n 2 = 1
  --> ⊢ ∃ a b, ∀ (x y : V), x 0 * y 0 + x 1 * y 1 + x 2 * y 2 - (n 0 * x 0 + n 1 * x 1 + n 2 * x 2) * (n 0 * y 0 + n 1 * y 1 + n 2 * y 2) = a x * a y + b x * b y
  by_cases e : 1 + n 2 = 0
  --> e : 1 + n 2 = 0
  · have e : n 2 = -1 := by linarith
    have z := mul_self_add_mul_self_eq_zero.1 (show n 0 * n 0 + n 1 * n 1 = 0 by rw [e] at h; /-> h : n 0 * n 0 + n 1 * n 1 + -1 * -1 = 1 -/ linarith)
    --> z : n 0 = 0 ∧ n 1 = 0
    exact ⟨(· 0), (· 1), fun x y => by simp [e, z]⟩
  --> e : ¬1 + n 2 = 0
  let s (x : V) := n 0 * x 0 + n 1 * x 1 + (1 + n 2) * x 2
  refine ⟨fun x => ((1 + n 2) * x 0 - n 0 * s x) / (1 + n 2), fun x => ((1 + n 2) * x 1 - n 1 * s x) / (1 + n 2), fun x y => ?_⟩
  --> x y : V
  --> ⊢ … = (fun x => ((1 + n 2) * x 0 - n 0 * s x) / (1 + n 2)) x * (fun x => ((1 + n 2) * x 0 - n 0 * s x) / (1 + n 2)) y + (fun x => ((1 + n 2) * x 1 - n 1 * s x) / (1 + n 2)) x * (fun x => ((1 + n 2) * x 1 - n 1 * s x) / (1 + n 2)) y
  simp only [div_mul_div_comm, ← add_div]
  --> ⊢ … = (((1 + n 2) * x 0 - n 0 * s x) * ((1 + n 2) * y 0 - n 0 * s y) + ((1 + n 2) * x 1 - n 1 * s x) * ((1 + n 2) * y 1 - n 1 * s y)) / ((1 + n 2) * (1 + n 2))
  rw [eq_div_iff (mul_ne_zero e e)]
  --> ⊢ (x 0 * y 0 + x 1 * y 1 + x 2 * y 2 - …) * ((1 + n 2) * (1 + n 2)) = … + …
  linear_combination (norm := (simp only [s]; ring1)) (-s x * s y) * h

lemma Ch_psd {ι : Type} {n : V} (h : dot n n = 1) {y : ι → V} (hy : ∀ j, dot (y j) (y j) = 1) (m : ℕ) (S : Finset ι) (w : ι → ℝ) :
    0 ≤ ∑ j ∈ S, ∑ k ∈ S, w j * w k * Ch m (dot n (y j)) (dot n (y k)) (dot (y j) (y k)) := by
  obtain ⟨a, b, F⟩ := frame h
  --> a b : V → ℝ;  F : ∀ (x y : V), dot x y - dot n x * dot n y = a x * a y + b x * b y
  let z (j) : ℂ := ⟨a (y j), b (y j)⟩
  have G (j) : 1 - dot n (y j) ^ 2 = a (y j) * a (y j) + b (y j) * b (y j) := by rw [← F, hy, sq]
  have E (j k) : Ch m (dot n (y j)) (dot n (y k)) (dot (y j) (y k)) = (z j ^ m).re * (z k ^ m).re + (z j ^ m).im * (z k ^ m).im := by
    induction m using Nat.twoStepInduction with
    --> ⊢ Ch 0 (dot n (y j)) (dot n (y k)) (dot (y j) (y k)) = (z j ^ 0).re * (z k ^ 0).re + (z j ^ 0).im * (z k ^ 0).im
    | zero => simp [Ch]
    --> ⊢ Ch 1 (dot n (y j)) (dot n (y k)) (dot (y j) (y k)) = (z j ^ 1).re * (z k ^ 1).re + (z j ^ 1).im * (z k ^ 1).im
    | one => simp [Ch, F, z]
    --> p : Ch m (dot n (y j)) (dot n (y k)) (dot (y j) (y k)) = (z j ^ m).re * (z k ^ m).re + (z j ^ m).im * (z k ^ m).im
    --> q : Ch (m + 1) (dot n (y j)) (dot n (y k)) (dot (y j) (y k)) = (z j ^ (m + 1)).re * (z k ^ (m + 1)).re + (z j ^ (m + 1)).im * (z k ^ (m + 1)).im
    --> ⊢ Ch (m + 2) (dot n (y j)) (dot n (y k)) (dot (y j) (y k)) = (z j ^ (m + 2)).re * (z k ^ (m + 2)).re + (z j ^ (m + 2)).im * (z k ^ (m + 2)).im
    | more m p q => rw [Ch, p, q, F, G, G]; simp only [pow_succ, Complex.mul_re, Complex.mul_im, z]; ring
  refine (add_nonneg (mul_self_nonneg (∑ j ∈ S, w j * (z j ^ m).re)) (mul_self_nonneg (∑ j ∈ S, w j * (z j ^ m).im))).trans_eq ?_
  --> ⊢ (∑ j ∈ S, w j * (z j ^ m).re) * ∑ j ∈ S, w j * (z j ^ m).re + (∑ j ∈ S, w j * (z j ^ m).im) * ∑ j ∈ S, w j * (z j ^ m).im = …
  simp only [sum_mul_sum, ← sum_add_distrib, E]
  --> ⊢ ∑ x ∈ S, ∑ x_1 ∈ S, (w x * (z x ^ m).re * (w x_1 * (z x_1 ^ m).re) + w x * (z x ^ m).im * (w x_1 * (z x_1 ^ m).im)) = ∑ x ∈ S, ∑ x_1 ∈ S, w x * w x_1 * ((z x ^ m).re * (z x_1 ^ m).re + (z x ^ m).im * (z x_1 ^ m).im)
  exact sum_congr rfl fun _ _ => sum_congr rfl fun _ _ => by ring

lemma dot_le {a b : V} (ha : dot a a = 1) (hb : dot b b = 1) : |dot a b| ≤ 1 := by
  have := sum_mul_sq_le_sq_mul_sq univ a b
  --> this : (∑ i, a i * b i) ^ 2 ≤ (∑ i, a i ^ 2) * ∑ i, b i ^ 2
  unfold dot at *
  --> ha : a 0 * a 0 + a 1 * a 1 + a 2 * a 2 = 1;  hb : b 0 * b 0 + b 1 * b 1 + b 2 * b 2 = 1
  --> ⊢ |a 0 * b 0 + a 1 * b 1 + a 2 * b 2| ≤ 1
  simp only [Fin.sum_univ_three, sq, ha, hb, mul_one] at this
  --> this : (a 0 * b 0 + a 1 * b 1 + a 2 * b 2) * (a 0 * b 0 + a 1 * b 1 + a 2 * b 2) ≤ 1
  exact abs_le_one_iff_mul_self_le_one.2 this

lemma Q_unit (l) : Q l 1 1 = 1 := by
  induction l using Nat.twoStepInduction with
  --> ⊢ Q 0 1 1 = 1
  | zero => exact Q_zero ..
  --> ⊢ Q 1 1 1 = 1
  | one => exact Q_one ..
  --> a : Q l 1 1 = 1;  b : Q (l + 1) 1 1 = 1  ⊢ Q (l + 2) 1 1 = 1
  | more l a b => rw [Q_rec, a, b]; field_simp; /-> ⊢ 2 * ↑l + 3 - (↑l + 1) = ↑l + 2 -/ ring

lemma Q_scale (l) (k u : ℝ) : Q l (k * u) (k ^ 2) = k ^ l * Q l u 1 := by
  induction l using Nat.twoStepInduction with
  --> ⊢ Q 0 (k * u) (k ^ 2) = k ^ 0 * Q 0 u 1
  | zero => simp [Q_zero]
  --> ⊢ Q 1 (k * u) (k ^ 2) = k ^ 1 * Q 1 u 1
  | one => simp [Q_one]
  --> a : Q l (k * u) (k ^ 2) = k ^ l * Q l u 1
  --> b : Q (l + 1) (k * u) (k ^ 2) = k ^ (l + 1) * Q (l + 1) u 1
  --> ⊢ Q (l + 2) (k * u) (k ^ 2) = k ^ (l + 2) * Q (l + 2) u 1
  | more l a b => rw [Q_rec, Q_rec, a, b]; /-> ⊢ ((2 * ↑l + 3) * (k * u * (k ^ (l + 1) * Q (l + 1) u 1)) - (↑l + 1) * (k ^ 2 * (k ^ l * Q l u 1))) / (↑l + 2) = k ^ (l + 2) * (((2 * ↑l + 3) * (u * Q (l + 1) u 1) - (↑l + 1) * (1 * Q l u 1)) / (↑l + 2)) -/ ring

lemma Q_le (l) {a b : V} (ha : dot a a = 1) (hb : dot b b = 1) : |Q l (dot a b) 1| ≤ 1 := by
  have A := Q_psd l ![a, b] univ ![1, 1]
  --> A : 0 ≤ ∑ j, ∑ k, ![1, 1] j * ![1, 1] k * Q l (dot (![a, b] j) (![a, b] k)) (dot (![a, b] j) (![a, b] j) * dot (![a, b] k) (![a, b] k))
  have B := Q_psd l ![a, b] univ ![1, -1]
  --> B : 0 ≤ ∑ j, ∑ k, ![1, -1] j * ![1, -1] k * Q l (dot (![a, b] j) (![a, b] k)) (dot (![a, b] j) (![a, b] j) * dot (![a, b] k) (![a, b] k))
  simp [ha, hb, Q_unit, dot_comm b a] at A B
  --> A : 0 ≤ 1 + Q l (dot a b) 1 + (Q l (dot a b) 1 + 1)
  --> B : 0 ≤ 1 + -Q l (dot a b) 1 + (-Q l (dot a b) 1 + 1)
  exact abs_le.2 ⟨by linarith, by linarith⟩

section
variable {N : ℕ} {c : ℝ} {g : Fin N → ℝ} {K : Fin N → Fin N → ℝ}

lemma Psd.diag (h : Psd c g K) (j) : 0 ≤ K j j := by simpa using h {j} 0 1

/-- The mean of a square, when each particle is kept with probability `p`. -/
lemma Psd.thin (h : Psd c g K) (U : Finset (Fin N)) {p : ℝ} (q : 0 ≤ p * (1 - p)) :
    0 ≤ c + p * ∑ j ∈ U, (g j + K j j) + p ^ 2 * ∑ j ∈ U, ∑ k ∈ U.erase j, K j k := by
  have A := h U 1 fun _ => p
  --> A : 0 ≤ 1 ^ 2 * c + ∑ j ∈ U, 1 * p * g j + ∑ j ∈ U, ∑ k ∈ U, p * p * K j k
  have B := mul_nonneg q (sum_nonneg (s := U) fun j _ => h.diag j)
  --> B : 0 ≤ p * (1 - p) * ∑ i ∈ U, K i i
  rw [sum_congr rfl fun j hj => sum_erase_eq_sub hj]
  --> ⊢ 0 ≤ c + p * ∑ j ∈ U, (g j + K j j) + p ^ 2 * ∑ j ∈ U, (∑ x ∈ U, K j x - K j j)
  simp only [← mul_sum, sum_add_distrib, sum_sub_distrib] at A ⊢
  --> A : 0 ≤ 1 ^ 2 * c + 1 * p * ∑ i ∈ U, g i + p * p * ∑ i ∈ U, ∑ i_1 ∈ U, K i i_1
  --> ⊢ 0 ≤ c + p * (∑ x ∈ U, g x + ∑ x ∈ U, K x x) + p ^ 2 * (∑ x ∈ U, ∑ x_1 ∈ U, K x x_1 - ∑ x ∈ U, K x x)
  linarith

lemma without (hs : ∀ j k, K j k = K k j) {U : Finset (Fin N)} {i} (hi : i ∈ U) :
    ∑ j ∈ U.erase i, ∑ k ∈ (U.erase i).erase j, K j k = ∑ j ∈ U, ∑ k ∈ U.erase j, K j k - 2 * ∑ k ∈ U.erase i, K i k := by
  rw [sum_congr rfl fun j hj => by
    --> j : Fin N;  hj : j ∈ U.erase i  ⊢ ∑ k ∈ (U.erase i).erase j, K j k = ?m.63 j
    rw [erase_right_comm, sum_erase_eq_sub (mem_erase.2 ⟨(ne_of_mem_erase hj).symm, hi⟩), hs j i]]
  --> ⊢ ∑ j ∈ U.erase i, (∑ x ∈ U.erase j, K j x - K i j) = …
  rw [sum_sub_distrib, sum_erase_eq_sub hi]; /-> ⊢ ∑ x ∈ U, ∑ x_1 ∈ U.erase x, K x x_1 - ∑ x ∈ U.erase i, K i x - ∑ x ∈ U.erase i, K i x = … -/ ring

/-- The same mean, for a square times the room that is left in the shell. -/
lemma Psd.room (h : Psd c g K) (hs : ∀ j k, K j k = K k j) (U : Finset (Fin N)) {w : Fin N → ℝ} (hw : ∀ j, 0 ≤ w j ∧ w j ≤ 1)
    {p s : ℝ} (p0 : 0 ≤ p) (p1 : p ≤ 1) (s0 : 0 ≤ s) (H : p = 1 ∨ 2 ≤ s ∧ p * ∑ j ∈ U, w j ≤ s * (s - 1)) :
    0 ≤ s * c + ∑ j ∈ U, ((s * p - p * (1 - p) * w j) * (g j + K j j) + p ^ 2 * (s - 2 * (1 - p) * w j) * ∑ k ∈ U.erase j, K j k) := by
  have q := mul_nonneg p0 (sub_nonneg.2 p1)
  --> q : 0 ≤ p * (1 - p)
  rcases H with rfl | ⟨s2, H⟩
  --> p0 : 0 ≤ 1;  p1 : 1 ≤ 1;  q : 0 ≤ 1 * (1 - 1)
  --> ⊢ 0 ≤ s * c + ∑ j ∈ U, ((s * 1 - 1 * (1 - 1) * w j) * (g j + K j j) + 1 ^ 2 * (s - 2 * (1 - 1) * w j) * ∑ k ∈ U.erase j, K j k)
  · have := mul_nonneg s0 (h.thin U q)
    --> this : 0 ≤ s * (c + 1 * ∑ j ∈ U, (g j + K j j) + 1 ^ 2 * ∑ j ∈ U, ∑ k ∈ U.erase j, K j k)
    simp only [sub_self, mul_zero, zero_mul, sum_add_distrib, ← mul_sum] at this ⊢
    --> this : 0 ≤ s * (c + 1 * (∑ x ∈ U, g x + ∑ x ∈ U, K x x) + 1 ^ 2 * ∑ j ∈ U, ∑ k ∈ U.erase j, K j k)
    --> ⊢ 0 ≤ s * c + ((s * 1 - 0) * (∑ x ∈ U, g x + ∑ x ∈ U, K x x) + 1 ^ 2 * (s - 0) * ∑ i ∈ U, ∑ k ∈ U.erase i, K i k)
    linarith
  --> s2 : 2 ≤ s;  H : p * ∑ j ∈ U, w j ≤ s * (s - 1)
  obtain ⟨M, hM⟩ : ∃ M, M * (s - 1) = c + p * ∑ j ∈ U, g j + p ^ 2 * ∑ j ∈ U, ∑ k ∈ U, K j k :=
    ⟨_, div_mul_cancel₀ _ (by linarith)⟩
  have M0 : 0 ≤ M := by
    have := h U 1 fun _ => p
    --> this : 0 ≤ 1 ^ 2 * c + ∑ j ∈ U, 1 * p * g j + ∑ j ∈ U, ∑ k ∈ U, p * p * K j k
    simp only [← mul_sum] at this
    --> this : 0 ≤ 1 ^ 2 * c + 1 * p * ∑ i ∈ U, g i + p * p * ∑ i ∈ U, ∑ i_1 ∈ U, K i i_1
    exact nonneg_of_mul_nonneg_left (b := s - 1) (by linarith) (by linarith)
  have A (j) (hj : j ∈ U) : s * p * g j + s * p ^ 2 * ∑ k ∈ U, K j k - p * (1 - p) * M * w j ≤
      (s * p - p * (1 - p) * w j) * (g j + K j j) + p ^ 2 * (s - 2 * (1 - p) * w j) * ∑ k ∈ U.erase j, K j k := by
    have B := h U (w j) fun k => w j * p + if k = j then 1 - s else 0
    --> B : 0 ≤ w j ^ 2 * c + ∑ j_1 ∈ U, w j * (w j * p + if j_1 = j then 1 - s else 0) * g j_1 + ∑ j_1 ∈ U, ∑ k ∈ U, (w j * p + if j_1 = j then 1 - s else 0) * (w j * p + if k = j then 1 - s else 0) * K j_1 k
    simp only [mul_add, add_mul, mul_ite, ite_mul, mul_zero, zero_mul, sum_add_distrib, sum_ite_irrel, sum_const_zero,
      sum_ite_eq', if_pos hj, ← mul_sum, hs _ j] at B
    --> B : 0 ≤ w j ^ 2 * c + (w j * (w j * p) * ∑ i ∈ U, g i + w j * (1 - s) * g j) + (w j * p * (w j * p) * ∑ i ∈ U, ∑ i_1 ∈ U, K i i_1 + (1 - s) * (w j * p) * ∑ i ∈ U, K j i + (w j * p * (1 - s) * ∑ i ∈ U, K j i + (1 - s) * (1 - s) * K j j))
    have C : 0 ≤ w j ^ 2 * M - w j * (g j + 2 * p * ∑ k ∈ U, K j k) + (s - 1) * K j j :=
      nonneg_of_mul_nonneg_left (b := s - 1) (by linear_combination B - w j ^ 2 * hM) (by linarith)
    have w0 := (hw j).1; have w1 := sub_nonneg.2 (hw j).2; have d := h.diag j
    --> w0 : 0 ≤ w j;  w1 : 0 ≤ 1 - w j;  d : 0 ≤ K j j
    have := mul_nonneg q (add_nonneg C (show 0 ≤ w j * (1 - w j) * M + (1 - w j + 2 * p * w j) * K j j by positivity))
    --> this : 0 ≤ p * (1 - p) * (w j ^ 2 * M - w j * (g j + 2 * p * ∑ k ∈ U, K j k) + (s - 1) * K j j + (w j * (1 - w j) * M + (1 - w j + 2 * p * w j) * K j j))
    rw [sum_erase_eq_sub hj]; /-> ⊢ … ≤ … + p ^ 2 * (s - 2 * (1 - p) * w j) * (∑ x ∈ U, K j x - K j j) -/ linarith
  refine le_trans ?_ (add_le_add le_rfl (sum_le_sum A))
  --> ⊢ 0 ≤ s * c + ∑ i ∈ U, (s * p * g i + s * p ^ 2 * ∑ k ∈ U, K i k - p * (1 - p) * M * w i)
  simp only [sum_sub_distrib, sum_add_distrib, ← mul_sum]
  --> ⊢ 0 ≤ s * c + (s * p * ∑ i ∈ U, g i + s * p ^ 2 * ∑ i ∈ U, ∑ k ∈ U, K i k - p * (1 - p) * M * ∑ i ∈ U, w i)
  have n0 := sum_nonneg (s := U) fun j _ => (hw j).1
  --> n0 : 0 ≤ ∑ i ∈ U, w i
  have : 0 ≤ M * p ^ 2 * ∑ j ∈ U, w j := by positivity
  linear_combination this + mul_le_mul_of_nonneg_left H M0 + s * hM

/-- The terms in three neighbours are dropped. A crowded shell is first thinned, and `δ` pays for that. -/
theorem first_shell (U : Finset (Fin N)) {hc : Fin N → ℝ} {hg : Fin N → Fin N → ℝ} {hK : Fin N → Fin N → Fin N → ℝ}
    (hub : ∀ j, Psd (hc j) (hg j) (hK j)) (h : Psd c g K) (hs : ∀ j k, K j k = K k j)
    {σ : Fin N → Fin N → ℝ} (σs : ∀ j k, σ j k = σ k j) (σ0 : ∀ j k, 0 ≤ σ j k) {w : Fin N → ℝ} (hw : ∀ j, 0 ≤ w j ∧ w j ≤ 1)
    {M T γ δ u : ℝ} (δ0 : 0 ≤ δ) (T0 : 0 < T) (T1 : T + 2 ≤ M) (T2 : T ≤ (M - T) * (M - T - 1))
    (spare : ∀ n, M ≤ n → 0 ≤ δ * (n - u) ^ 2 - (n / T - 1) * (c * (1 + n / T) + γ * n))
    (cap : ∀ j ∈ U, hc j + (1 - w j / M) * (g j + K j j) - c * (w j / M) ≤ γ * w j)
    (three : ∑ j ∈ U, ∑ k ∈ U.erase j, ∑ l ∈ (U.erase j).erase k, (hK j k l - w j / M * (K k l + σ k l)) ≤ 0) :
    0 ≤ c + δ * u ^ 2 + ∑ j ∈ U, (hc j + (1 - w j / M) * (g j + K j j) - c * (w j / M) + δ * w j * (w j - 2 * u)) +
      ∑ j ∈ U, ∑ k ∈ U.erase j, (hg j k + hK k j j + (1 - 2 * (w j / M)) * (K j k + σ j k) +
        (δ * w j * w k - w k / M * (g j + K j j))) := by
  have M0 : 0 < M := by linarith
  obtain ⟨n, hn⟩ : ∃ n, ∑ j ∈ U, w j = n := ⟨_, rfl⟩
  let a (j) := hc j + (1 - w j / M) * (g j + K j j) - c * (w j / M)
  let R (j) := ∑ k ∈ U.erase j, (K j k + σ j k)
  let b (j) := ∑ k ∈ U.erase j, (hg j k + hK j k k) + (1 - 2 * (w j / M)) * R j - (n - w j) / M * (g j + K j j)
  have key {p : ℝ} (p0 : 0 ≤ p) (p1 : p ≤ 1) (s0 : 0 ≤ M - p * n)
      (H : p = 1 ∨ 2 ≤ M - p * n ∧ p * n ≤ (M - p * n) * (M - p * n - 1)) :
      0 ≤ c + p * ∑ j ∈ U, a j + p ^ 2 * ∑ j ∈ U, b j := by
    have A := div_nonneg (h.room hs U hw p0 p1 s0 (by rwa [hn])) M0.le
    --> A : 0 ≤ ((M - p * n) * c + ∑ j ∈ U, (((M - p * n) * p - p * (1 - p) * w j) * (g j + K j j) + p ^ 2 * (M - p * n - 2 * (1 - p) * w j) * ∑ k ∈ U.erase j, K j k)) / M
    rw [add_div, sum_div] at A
    --> A : 0 ≤ (M - p * n) * c / M + ∑ i ∈ U, (((M - p * n) * p - p * (1 - p) * w i) * (g i + K i i) + p ^ 2 * (M - p * n - 2 * (1 - p) * w i) * ∑ k ∈ U.erase i, K i k) / M
    have B := A.trans (add_le_add le_rfl (sum_le_sum (g := fun j => p * a j + p ^ 2 * b j +
      p ^ 3 * ∑ k ∈ U.erase j, ∑ l ∈ (U.erase j).erase k, (hK j k l - w j / M * (K k l + σ k l)) +
      (p ^ 3 * (∑ k ∈ U, R k) + p * c) / M * w j + -p ^ 3 / M * n * R j) fun j hj => by
        --> j : Fin N;  hj : j ∈ U
        --> ⊢ (((M - p * n) * p - p * (1 - p) * w j) * (g j + K j j) + p ^ 2 * (M - p * n - 2 * (1 - p) * w j) * ∑ k ∈ U.erase j, K j k) / M ≤ p * a j + p ^ 2 * b j + p ^ 3 * ∑ k ∈ U.erase j, ∑ l ∈ (U.erase j).erase k, (hK j k l - w j / M * (K k l + σ k l)) + (p ^ 3 * ∑ k ∈ U, R k + p * c) / M * w j + -p ^ 3 / M * n * R j
        have X := mul_nonneg p0 ((hub j).thin (U.erase j) (mul_nonneg p0 (sub_nonneg.2 p1)))
        --> X : 0 ≤ p * (hc j + p * ∑ j_1 ∈ U.erase j, (hg j j_1 + hK j j_1 j_1) + p ^ 2 * ∑ j_1 ∈ U.erase j, ∑ k ∈ (U.erase j).erase j_1, hK j j_1 k)
        have Y : 0 ≤ M - p * n - 2 * (1 - p) * w j := by
          rcases H with rfl | H
          --> p0 : 0 ≤ 1;  p1 : 1 ≤ 1;  s0 : 0 ≤ M - 1 * n
          --> A : 0 ≤ (M - 1 * n) * c / M + ∑ i ∈ U, (((M - 1 * n) * 1 - 1 * (1 - 1) * w i) * (g i + K i i) + 1 ^ 2 * (M - 1 * n - 2 * (1 - 1) * w i) * ∑ k ∈ U.erase i, K i k) / M
          --> X : 0 ≤ 1 * (hc j + 1 * … + 1 ^ 2 * …)  ⊢ 0 ≤ M - 1 * n - 2 * (1 - 1) * w j
          · linarith
          --> H : 2 ≤ M - p * n ∧ p * n ≤ (M - p * n) * (M - p * n - 1)
          · nlinarith [hw j, H.1]
        have Z := sum_nonneg (s := U.erase j) fun k _ => σ0 j k
        --> Z : 0 ≤ ∑ i ∈ U.erase j, σ j i
        have Y := div_nonneg (mul_nonneg (sq_nonneg p) (mul_nonneg Y Z)) M0.le
        --> Y : 0 ≤ p ^ 2 * ((M - p * n - 2 * (1 - p) * w j) * ∑ i ∈ U.erase j, σ j i) / M
        simp only [sum_sub_distrib, ← mul_sum]
        --> ⊢ … ≤ p * a j + p ^ 2 * b j + p ^ 3 * (∑ x ∈ U.erase j, ∑ x_1 ∈ (U.erase j).erase x, hK j x x_1 - w j / M * ∑ i ∈ U.erase j, ∑ i_1 ∈ (U.erase j).erase i, (K i i_1 + σ i i_1)) + … + -p ^ 3 / M * n * R j
        rw [without (K := fun j k => K j k + σ j k) (fun j k => by rw [hs, σs]) hj, ← sub_nonneg]
        --> ⊢ 0 ≤ p * a j + p ^ 2 * b j + p ^ 3 * (… - w j / M * (∑ j ∈ U, ∑ k ∈ U.erase j, (K j k + σ j k) - 2 * ∑ k ∈ U.erase j, (K j k + σ j k))) + … + -p ^ 3 / M * n * R j - (((M - p * n) * p - p * (1 - p) * w j) * (g j + K j j) + p ^ 2 * (M - p * n - 2 * (1 - p) * w j) * ∑ k ∈ U.erase j, K j k) / M
        refine (add_nonneg X Y).trans_eq ?_
        --> ⊢ p * (hc j + p * ∑ j_1 ∈ U.erase j, (hg j j_1 + hK j j_1 j_1) + p ^ 2 * ∑ j_1 ∈ U.erase j, ∑ k ∈ (U.erase j).erase j_1, hK j j_1 k) + p ^ 2 * ((M - p * n - 2 * (1 - p) * w j) * ∑ i ∈ U.erase j, σ j i) / M = …
        simp only [a, b, R, sum_add_distrib]
        field_simp; ring))
    --> B : 0 ≤ (M - p * n) * c / M + ∑ i ∈ U, (p * a i + p ^ 2 * b i + p ^ 3 * ∑ k ∈ U.erase i, ∑ l ∈ (U.erase i).erase k, (hK i k l - w i / M * (K k l + σ k l)) + (p ^ 3 * ∑ k ∈ U, R k + p * c) / M * w i + -p ^ 3 / M * n * R i)
    rw [sum_add_distrib, sum_add_distrib, sum_add_distrib, sum_add_distrib, ← mul_sum, ← mul_sum, ← mul_sum, ← mul_sum,
      ← mul_sum, hn, sub_mul, sub_div, mul_div_cancel_left₀ _ M0.ne'] at B
    --> B : 0 ≤ c - p * n * c / M + (p * ∑ i ∈ U, a i + p ^ 2 * ∑ i ∈ U, b i + p ^ 3 * ∑ i ∈ U, … + (p ^ 3 * ∑ k ∈ U, R k + p * c) / M * n + -p ^ 3 / M * n * ∑ i ∈ U, R i)
    linear_combination B + mul_nonpos_of_nonneg_of_nonpos (pow_nonneg p0 3) three
  have fin : 0 ≤ c + ∑ j ∈ U, a j + ∑ j ∈ U, b j + δ * (n - u) ^ 2 := by
    rcases le_total n M with l | l
    --> l : n ≤ M
    · linarith [key zero_le_one le_rfl (by linarith) (.inl rfl), mul_nonneg δ0 (sq_nonneg (n - u))]
    --> l : M ≤ n
    have n0 : 0 < n := by linarith
    have e := div_mul_cancel₀ T n0.ne'
    --> e : T / n * n = T
    have A := key (p := T / n) (by positivity) ((div_le_one n0).2 (by linarith)) (by linarith) (.inr (by rw [e]; /-> ⊢ 2 ≤ M - T ∧ T ≤ (M - T) * (M - T - 1) -/ exact ⟨by linarith, T2⟩))
    --> A : 0 ≤ c + T / n * ∑ j ∈ U, a j + (T / n) ^ 2 * ∑ j ∈ U, b j
    have A : 0 ≤ c * (n / T) ^ 2 + n / T * ∑ j ∈ U, a j + ∑ j ∈ U, b j :=
      (mul_nonneg (sq_nonneg (n / T)) A).trans_eq (by field_simp)
    have B : ∑ j ∈ U, a j ≤ γ * n := by rw [← hn, mul_sum]; /-> ⊢ ∑ j ∈ U, a j ≤ ∑ i ∈ U, γ * w i -/ exact sum_le_sum cap
    linear_combination A + spare n l + mul_le_mul_of_nonneg_left B (sub_nonneg.2 ((one_le_div T0).2 (by linarith : T ≤ n)))
  have E (j) (hj : j ∈ U) : ∑ k ∈ U.erase j, (hg j k + hK k j j + (1 - 2 * (w j / M)) * (K j k + σ j k) +
      (δ * w j * w k - w k / M * (g j + K j j))) = b j + ∑ k ∈ U.erase j, hK k j j - ∑ k ∈ U.erase j, hK j k k +
      δ * (n - 2 * u) * w j - δ * w j * (w j - 2 * u) := by
    simp only [b, R, sum_add_distrib, sum_sub_distrib, ← mul_sum, ← sum_mul, ← sum_div]
    rw [sum_erase_eq_sub (f := w) hj, hn]; ring
  rw [sum_congr rfl E, sum_add_distrib, sum_sub_distrib (g := fun j => δ * w j * (w j - 2 * u)),
    sum_add_distrib (g := fun j => δ * (n - 2 * u) * w j), sum_sub_distrib (g := fun j => ∑ k ∈ U.erase j, hK j k k),
    sum_add_distrib (f := b), pairs_comm U fun j k => hK j k k, ← mul_sum, hn]
  --> ⊢ 0 ≤ c + δ * u ^ 2 + (∑ x ∈ U, (hc x + (1 - w x / M) * (g x + K x x) - c * (w x / M)) + ∑ x ∈ U, δ * w x * (w x - 2 * u)) + (∑ x ∈ U, b x + ∑ j ∈ U, ∑ k ∈ U.erase j, hK j k k - ∑ x ∈ U, ∑ k ∈ U.erase x, hK x k k + δ * (n - 2 * u) * n - ∑ x ∈ U, δ * w x * (w x - 2 * u))
  simp only [a] at fin
  --> fin : 0 ≤ c + ∑ x ∈ U, (hc x + (1 - w x / M) * (g x + K x x) - c * (w x / M)) + ∑ j ∈ U, b j + δ * (n - u) ^ 2
  linarith
end

end
end Jellium

/-! ## The bisection of polynomials in three variables is sound -/
namespace Jellium
noncomputable section
open Finset Numerics

abbrev Tab := ℕ → ℕ → ℕ → ℝ
def simplex (d : ℕ) : Finset (ℕ × ℕ × ℕ) := (range d ×ˢ range d ×ˢ range d).filter fun v => v.1 + v.2.1 + v.2.2 < d
@[simp] lemma mem_simplex {d v} : v ∈ simplex d ↔ v.1 + v.2.1 + v.2.2 < d := by simp [simplex]; /-> ⊢ v.1 + v.2.1 + v.2.2 < d → v.1 < d ∧ v.2.1 < d ∧ v.2.2 < d -/ omega
def ev (d : ℕ) (p : Tab) (x y z : ℝ) : ℝ := ∑ v ∈ simplex d, p v.1 v.2.1 v.2.2 * (x ^ v.1 * y ^ v.2.1 * z ^ v.2.2)

macro "indices" : tactic => `(tactic| (intro v hv; simp [Prod.ext_iff, Sigma.ext_iff] at hv ⊢ <;> omega))

lemma ev_rot (d p x y z) : ev d (fun i j k => p j k i) x y z = ev d p y z x :=
  sum_nbij' (fun v => (v.2.1, v.2.2, v.1)) (fun v => (v.2.2, v.1, v.2.1)) (by indices) (by indices) (by indices) (by indices)
    fun _ _ => by ring
lemma ev_swap (d p x y z) : ev d (fun i j k => p j i k) x y z = ev d p y x z :=
  sum_nbij' (fun v => (v.2.1, v.1, v.2.2)) (fun v => (v.2.1, v.1, v.2.2)) (by indices) (by indices) (by indices) (by indices)
    fun _ _ => by ring
lemma ev_add (d) (p q : Tab) (x y z) : ev d (fun i j k => p i j k + q i j k) x y z = ev d p x y z + ev d q x y z := by
  simp only [ev, add_mul, sum_add_distrib]

lemma ev_shift (d) (p q : Tab) (c h : ℝ)
    (H : ∀ j k i, q j k i = ∑ n ∈ range (d - (i + j + k)), binom (i + n) i * c ^ n * h ^ i * p (i + n) j k) (x y z) :
    ev d q y z x = ev d p (h * x + c) y z := by
  simp only [ev, H, add_pow, sum_mul, mul_sum, sum_sigma']
  refine sum_nbij' (fun v => ⟨(v.1.2.2 + v.2, v.1.1, v.1.2.1), v.1.2.2⟩) (fun v => ⟨(v.1.2.1, v.1.2.2, v.2), v.1.1 - v.2⟩)
    (by indices) (by indices) (by indices) (by indices) fun _ _ => ?_
  --> x✝¹ : (_ : ℕ × ℕ × ℕ) × ℕ;  x✝ : x✝¹ ∈ (simplex d).sigma fun a => range (d - (a.2.2 + a.1 + a.2.1))
  --> ⊢ (long)
  simp only [binom, Nat.add_sub_cancel_left]; /-> ⊢ ↑((x✝¹.fst.2.2 + x✝¹.snd).choose x✝¹.fst.2.2) * c ^ x✝¹.snd * h ^ x✝¹.fst.2.2 * p (x✝¹.fst.2.2 + x✝¹.snd) x✝¹.fst.1 x✝¹.fst.2.1 * (y ^ x✝¹.fst.1 * z ^ x✝¹.fst.2.1 * x ^ x✝¹.fst.2.2) = p (x✝¹.fst.2.2 + x✝¹.snd) x✝¹.fst.1 x✝¹.fst.2.1 * ((h * x) ^ x✝¹.fst.2.2 * c ^ x✝¹.snd * ↑((x✝¹.fst.2.2 + x✝¹.snd).choose x✝¹.fst.2.2) * y ^ x✝¹.fst.1 * z ^ x✝¹.fst.2.1) -/ ring

lemma ev_shear (d) (p q : Tab)
    (H : ∀ j i k, q j i k = if i + j + k < d then ∑ n ∈ range (i + 1), binom (k + n) k * p (i - n) j (k + n) else 0) (x y z) :
    ev d q y x z = ev d p x y (z + x) := by
  rw [ev, sum_congr rfl fun v hv => by rw [H, if_pos (by simp at hv; /-> v : ℕ × ℕ × ℕ;  hv : v.1 + v.2.1 + v.2.2 < d  ⊢ v.2.1 + v.1 + v.2.2 < d -/ omega)]]
  --> ⊢ ∑ v ∈ simplex d, (∑ n ∈ range (v.2.1 + 1), binom (v.2.2 + n) v.2.2 * p (v.2.1 - n) v.1 (v.2.2 + n)) * (y ^ v.1 * x ^ v.2.1 * z ^ v.2.2) = ev d p x y (z + x)
  simp only [ev, add_pow, sum_mul, mul_sum, sum_sigma']
  --> ⊢ ∑ x_1 ∈ (simplex d).sigma fun a => range (a.2.1 + 1), binom (x_1.fst.2.2 + x_1.snd) x_1.fst.2.2 * p (x_1.fst.2.1 - x_1.snd) x_1.fst.1 (x_1.fst.2.2 + x_1.snd) * (y ^ x_1.fst.1 * x ^ x_1.fst.2.1 * z ^ x_1.fst.2.2) = ∑ x_1 ∈ (simplex d).sigma fun a => range (a.2.2 + 1), p x_1.fst.1 x_1.fst.2.1 x_1.fst.2.2 * (x ^ x_1.fst.1 * y ^ x_1.fst.2.1 * (z ^ x_1.snd * x ^ (x_1.fst.2.2 - x_1.snd) * ↑(x_1.fst.2.2.choose x_1.snd)))
  refine sum_nbij' (fun v => ⟨(v.1.2.1 - v.2, v.1.1, v.1.2.2 + v.2), v.1.2.2⟩)
    (fun v => ⟨(v.1.2.1, v.1.1 + (v.1.2.2 - v.2), v.2), v.1.2.2 - v.2⟩)
    (by indices) (by indices) (by indices) (by indices) fun v hv => ?_
  --> v : (_ : ℕ × ℕ × ℕ) × ℕ;  hv : v ∈ (simplex d).sigma fun a => range (a.2.1 + 1)  ⊢ (long)
  rw [← pow_sub_mul_pow x (show v.2 ≤ v.1.2.1 by simp at hv; /-> hv : v.fst.1 + v.fst.2.1 + v.fst.2.2 < d ∧ v.snd ≤ v.fst.2.1 -/ omega)]
  simp only [binom, Nat.add_sub_cancel_left]; /-> ⊢ ↑((v.fst.2.2 + v.snd).choose v.fst.2.2) * p (v.fst.2.1 - v.snd) v.fst.1 (v.fst.2.2 + v.snd) * (y ^ v.fst.1 * (x ^ (v.fst.2.1 - v.snd) * x ^ v.snd) * z ^ v.fst.2.2) = p (v.fst.2.1 - v.snd) v.fst.1 (v.fst.2.2 + v.snd) * (x ^ (v.fst.2.1 - v.snd) * y ^ v.fst.1 * (z ^ v.fst.2.2 * x ^ v.snd * ↑((v.fst.2.2 + v.snd).choose v.fst.2.2))) -/ ring

def layer (p : Tab) (n : ℕ) : ℝ := ∑ i ∈ range (n + 1), ∑ j ∈ range (n + 1 - i), |p i j (n - i - j)|

lemma ev_layers (d p x y z) : ev d p x y z = ∑ n ∈ range d, ∑ i ∈ range (n + 1), ∑ j ∈ range (n + 1 - i),
    p i j (n - i - j) * (x ^ i * y ^ j * z ^ (n - i - j)) := by
  simp only [ev, sum_sigma']
  --> ⊢ ∑ v ∈ simplex d, p v.1 v.2.1 v.2.2 * (x ^ v.1 * y ^ v.2.1 * z ^ v.2.2) = ∑ x_1 ∈ (range d).sigma fun a => (range (a + 1)).sigma fun a_1 => range (a + 1 - a_1), p x_1.snd.fst x_1.snd.snd (x_1.fst - x_1.snd.fst - x_1.snd.snd) * (x ^ x_1.snd.fst * y ^ x_1.snd.snd * z ^ (x_1.fst - x_1.snd.fst - x_1.snd.snd))
  symm
  --> ⊢ … = ∑ v ∈ simplex d, p v.1 v.2.1 v.2.2 * (x ^ v.1 * y ^ v.2.1 * z ^ v.2.2)
  exact sum_nbij' (fun v => (v.2.1, v.2.2, v.1 - v.2.1 - v.2.2)) (fun v => ⟨v.1 + v.2.1 + v.2.2, v.1, v.2.1⟩)
    (by indices) (by indices) (by indices) (by indices) fun _ _ => rfl

lemma term_le (c : ℝ) {m : ℝ} (h : |m| ≤ 1) : c * m ≤ |c| :=
  (le_abs_self _).trans (by rw [abs_mul]; exact mul_le_of_le_one_right (abs_nonneg _) h)
lemma unit_mul {a b : ℝ} (h : |a| ≤ 1) (g : |b| ≤ 1) : |a * b| ≤ 1 := by
  rw [abs_mul]; exact mul_le_one₀ h (abs_nonneg _) g
lemma unit_pow {a : ℝ} (h : |a| ≤ 1) (n : ℕ) : |a ^ n| ≤ 1 := by rw [abs_pow]; exact pow_le_one₀ (abs_nonneg _) h

lemma ev_cut {k d : ℕ} (h : k ≤ d) (p) {x y z : ℝ} (hx : |x| ≤ 1) (hy : |y| ≤ 1) (hz : |z| ≤ 1) :
    ev d p x y z ≤ ev k p x y z + ∑ n ∈ range (d - k), layer p (k + n) := by
  obtain ⟨m, rfl⟩ := Nat.exists_eq_add_of_le h
  --> m : ℕ;  h : k ≤ k + m  ⊢ ev (k + m) p x y z ≤ ev k p x y z + ∑ n ∈ range (k + m - k), layer p (k + n)
  rw [ev_layers, ev_layers, sum_range_add, Nat.add_sub_cancel_left]
  --> ⊢ ∑ x_1 ∈ range k, ∑ i ∈ range (x_1 + 1), ∑ j ∈ range (x_1 + 1 - i), p i j (x_1 - i - j) * (x ^ i * y ^ j * z ^ (x_1 - i - j)) + ∑ x_1 ∈ range m, ∑ i ∈ range (k + x_1 + 1), ∑ j ∈ range (k + x_1 + 1 - i), p i j (k + x_1 - i - j) * (x ^ i * y ^ j * z ^ (k + x_1 - i - j)) ≤ ∑ n ∈ range k, ∑ i ∈ range (n + 1), ∑ j ∈ range (n + 1 - i), p i j (n - i - j) * (x ^ i * y ^ j * z ^ (n - i - j)) + ∑ n ∈ range m, layer p (k + n)
  exact add_le_add le_rfl (sum_le_sum fun n _ => sum_le_sum fun i _ => sum_le_sum fun j _ =>
    term_le _ (unit_mul (unit_mul (unit_pow hx _) (unit_pow hy _)) (unit_pow hz _)))

section
variable {a b c : ℝ} (ha : |a| ≤ 1) (hb : |b| ≤ 1) (hc : |c| ≤ 1) (k g1 g2 g3 h1 h2 h3 h12 h13 h23 : ℝ)
include ha hb hc
lemma squares_ok (e1 e2 e3 u v w x y z : ℝ) :
    k + g1 * a + g2 * b + g3 * c + h1 * a ^ 2 + h2 * b ^ 2 + h3 * c ^ 2 + h12 * a * b + h13 * a * c + h23 * b * c ≤
      squares k g1 g2 g3 h1 h2 h3 h12 h13 h23 e1 e2 e3 u v w x y z := by
  refine le_trans ?_ (add_le_add (add_le_add (add_le_add (add_le_add (add_le_add (add_le_add (add_le_add (add_le_add
    (add_le_add le_rfl (term_le _ ha)) (term_le _ hb)) (term_le _ hc)) (term_le _ (unit_mul ha ha)))
    (term_le _ (unit_mul hb hb))) (term_le _ (unit_mul hc hc))) (term_le _ (unit_mul ha hb)))
    (term_le _ (unit_mul ha hc))) (term_le _ (unit_mul hb hc)))
  have : 0 ≤ |e1| * (a - x + u * (b - y) + v * (c - z)) ^ 2 + |e2| * (b - y + w * (c - z)) ^ 2 + |e3| * (c - z) ^ 2 := by positivity
  linarith

lemma quad_ok :
    k + g1 * a + g2 * b + g3 * c + h1 * a ^ 2 + h2 * b ^ 2 + h3 * c ^ 2 + h12 * a * b + h13 * a * c + h23 * b * c ≤
      quad k g1 g2 g3 h1 h2 h3 h12 h13 h23 := squares_ok ha hb hc ..

lemma flat_ok {o m x y z u v w : ℝ} (hm : 0 ≤ m)
    (h : o * ((x + u * a) * (y + v * b) * (z + w * c)) ≤ heron (x + u * a) (y + v * b) (z + w * c)) :
    k + g1 * a + g2 * b + g3 * c + h1 * a ^ 2 + h2 * b ^ 2 + h3 * c ^ 2 + h12 * a * b + h13 * a * c + h23 * b * c ≤
      flat o m k g1 g2 g3 h1 h2 h3 h12 h13 h23 x y z u v w := by
  refine le_trans ?_ (quad_ok ha hb hc ..)
  --> ⊢ … ≤ k + m * (heron x y z - o * x * y * z + |-o * u * v * w|) + (g1 + m * u * (2 * (y + z - x) - o * y * z)) * a + (g2 + m * v * (2 * (z + x - y) - o * z * x)) * b + (g3 + m * w * (2 * (x + y - z) - o * x * y)) * c + (h1 - m * u * u) * a ^ 2 + (h2 - m * v * v) * b ^ 2 + (h3 - m * w * w) * c ^ 2 + (h12 + m * u * v * (2 - o * z)) * a * b + (h13 + m * u * w * (2 - o * y)) * a * c + (h23 + m * v * w * (2 - o * x)) * b * c
  have A := mul_le_mul_of_nonneg_left (add_le_add h (term_le (-o * u * v * w) (unit_mul (unit_mul ha hb) hc))) hm
  --> A : m * (o * ((x + u * a) * (y + v * b) * (z + w * c)) + -o * u * v * w * (a * b * c)) ≤ m * (heron (x + u * a) (y + v * b) (z + w * c) + |-o * u * v * w|)
  simp only [heron] at A ⊢
  --> A : … ≤ m * (4 * (x + u * a) * (y + v * b) - (x + u * a + (y + v * b) - (z + w * c)) ^ 2 + |-o * u * v * w|)
  --> ⊢ … ≤ k + m * (4 * x * y - (x + y - z) ^ 2 - o * x * y * z + |-o * u * v * w|) + … + … + … + (h1 - m * u * u) * a ^ 2 + (h2 - m * v * v) * b ^ 2 + (h3 - m * w * w) * c ^ 2 + … + … + …
  linarith

lemma leaf_ok {o x y z u v w : ℝ} (H : leaf o k g1 g2 g3 h1 h2 h3 h12 h13 h23 x y z u v w = 0)
    (h : o * ((x + u * a) * (y + v * b) * (z + w * c)) ≤ heron (x + u * a) (y + v * b) (z + w * c)) :
    k + g1 * a + g2 * b + g3 * c + h1 * a ^ 2 + h2 * b ^ 2 + h3 * c ^ 2 + h12 * a * b + h13 * a * c + h23 * b * c ≤ 0 := by
  rcases (Ne.ite_eq_left_iff zero_ne_one).1 H with H | H | H
  --> H : k ≤ 0 ∧ quad k g1 g2 g3 h1 h2 h3 h12 h13 h23 ≤ 0
  · exact (quad_ok ha hb hc ..).trans H.2
  --> H : flat o (multiplier o g1 g2 g3 x y z u v w) k g1 g2 g3 h1 h2 h3 h12 h13 h23 x y z u v w ≤ 0
  · exact (flat_ok ha hb hc _ _ _ _ _ _ _ _ _ _ (le_max_left _ _) h).trans H
  --> H : 0 < o ∧ flat o 1 0 0 0 0 0 0 0 0 0 0 x y z u v w < 0
  · linarith [flat_ok ha hb hc 0 0 0 0 0 0 0 0 0 0 zero_le_one h, H.2]
end

def Dom (o : ℝ) (t : ℕ) (x y z : ℝ) : Prop := (0 ≤ heron x y z ∧ o * (x * y * z) ≤ heron x y z) ∧
  (t % 3 = 0 → 0 ≤ x ∧ x ≤ y ∧ y ≤ z) ∧ (t % 3 = 1 → 0 ≤ z ∧ z ≤ x ∧ x ≤ y) ∧ (t % 3 = 2 → 0 ≤ y ∧ y ≤ z ∧ z ≤ x)

lemma Dom.next {o t x y z} (h : Dom o t x y z) : Dom o (t + 1) y z x :=
  ⟨by have := h.1; unfold heron at *; /-> this : 0 ≤ 4 * x * y - (x + y - z) ^ 2 ∧ o * (x * y * z) ≤ 4 * x * y - (x + y - z) ^ 2  ⊢ 0 ≤ 4 * y * z - (y + z - x) ^ 2 ∧ o * (y * z * x) ≤ 4 * y * z - (y + z - x) ^ 2 -/ constructor <;> linarith,
    fun _ => h.2.2.2 (by omega), fun _ => h.2.1 (by omega), fun _ => h.2.2.1 (by omega)⟩

def Un (a : ℝ) : Prop := -1 < a ∧ a ≤ 1
lemma Un.abs {a} (h : Un a) : |a| ≤ 1 := abs_le.2 ⟨h.1.le, h.2⟩
lemma Un.mul {a u : ℝ} (h : Un a) (hu : 0 < u) : -u < u * a ∧ u * a ≤ u := by
  constructor <;> nlinarith [h.1, h.2]

lemma meets_ok {o t} {x y z u v w a b c : ℝ} (ha : -u < a ∧ a ≤ u) (hb : -v < b ∧ b ≤ v) (hc : -w < c ∧ c ≤ w)
    (h : Dom o t (x + a) (y + b) (z + c)) (ht : t % 3 = 0) : meets x y z u v w ≠ 0 := by
  intro H
  --> H : meets x y z u v w = 0  ⊢ False
  have o := h.2.1 ht
  --> h : Dom o✝ t (x + a) (y + b) (z + c);  o : 0 ≤ x + a ∧ x + a ≤ y + b ∧ y + b ≤ z + c
  have h := h.1.1
  --> h : 0 ≤ heron (x + a) (y + b) (z + c)
  rcases (Ne.ite_eq_left_iff zero_ne_one).1 H with H | H | ⟨H, G⟩
  --> H : y + v ≤ x - u
  · linarith
  --> H : z + w ≤ y - v
  · linarith
  --> H : x + u + (y + v) < z - w;  G : heron (x + u) (y + v) (z - w) < 0
  unfold heron at *
  --> h : 0 ≤ 4 * (x + a) * (y + b) - (x + a + (y + b) - (z + c)) ^ 2
  --> G : 4 * (x + u) * (y + v) - (x + u + (y + v) - (z - w)) ^ 2 < 0
  have : (x + a) * (y + b) ≤ (x + u) * (y + v) := by apply mul_le_mul <;> linarith
  have : (z - w - (x + u) - (y + v)) ^ 2 ≤ (z + c - (x + a) - (y + b)) ^ 2 := by apply pow_le_pow_left₀ <;> linarith
  linarith

abbrev Split := ℕ → ℕ → ℝ → ℝ → ℝ → ℝ → ℝ → ℝ → ℝ → ℕ
def Sound (o : ℝ) (p : Tab) (f : Split) : Prop := ∀ t d e x y z u v w, f t d e x y z u v w = 0 → 3 ≤ d → 0 < u → 0 < v → 0 < w →
  ∀ a b c, Un a → Un b → Un c → Dom o t (x + u * a) (y + v * b) (z + w * c) → ev d p a b c + e ≤ 0

def halfStep (o : ℝ) (next : Tab → Split) (p : Tab) (b t d : ℕ) (e x y z u v w : ℝ) : ℕ :=
  let q (j k i : ℕ) : ℝ := ∑ n ∈ range (reach b (d - (i + j + k))), halve b i n * p (i + n) j k
  let keep : ℕ := min d (3 + ∑ n ∈ range (d - 3), if slack o x y z < layer q (3 + n) then 1 else 0)
  if leaf o (q 0 0 0 + (e + ∑ n ∈ range (d - 3), layer q (3 + n))) (q 1 0 0) (q 0 1 0) (q 0 0 1) (q 2 0 0) (q 0 2 0) (q 0 0 2)
    (q 1 1 0) (q 1 0 1) (q 0 1 1) x y z u v w = 0 then 0
  else next q t keep (e + ∑ n ∈ range (d - keep), layer q (keep + n)) x y z u v w

lemma half_ok {o next} (ih : ∀ p, Sound o p (next p)) {p s t d e x y z u v w a b c}
    (H : halfStep o next p s t d e x y z u v w = 0) (hd : 3 ≤ d) (hu : 0 < u) (hv : 0 < v) (hw : 0 < w)
    (ha : Un a) (hb : Un b) (hc : Un c) (D : Dom o t (x + u * a) (y + v * b) (z + w * c)) :
    ev d (fun j k i => ∑ n ∈ range (reach s (d - (i + j + k))), halve s i n * p (i + n) j k) a b c + e ≤ 0 := by
  unfold halfStep at H
  extract_lets q keep at H
  --> q : ℕ → ℕ → ℕ → ℝ;  keep : ℕ
  --> H : (if leaf o (q 0 0 0 + (e + ∑ n ∈ range (d - 3), layer q (3 + n))) (q 1 0 0) (q 0 1 0) (q 0 0 1) (q 2 0 0) (q 0 2 0) (q 0 0 2) (q 1 1 0) (q 1 0 1) (q 0 1 1) x y z u v w = 0 then 0 else next q t keep (e + ∑ n ∈ range (d - keep), layer q (keep + n)) x y z u v w) = 0
  show ev d q a b c + e ≤ 0
  have k1 : keep ≤ d := min_le_left _ _
  have k2 : 3 ≤ keep := le_min hd (Nat.le_add_right _ _)
  clear_value keep q
  split_ifs at H with L
  --> L : leaf o (q 0 0 0 + (e + ∑ n ∈ range (d - 3), layer q (3 + n))) (q 1 0 0) (q 0 1 0) (q 0 0 1) (q 2 0 0) (q 0 2 0) (q 0 0 2) (q 1 1 0) (q 1 0 1) (q 0 1 1) x y z u v w = 0
  --> H : 0 = 0
  · have X := ev_cut hd q ha.abs hb.abs hc.abs
    --> X : ev d q a b c ≤ ev 3 q a b c + ∑ n ∈ range (d - 3), layer q (3 + n)
    have Y := leaf_ok ha.abs hb.abs hc.abs _ _ _ _ _ _ _ _ _ _ L D.1.2
    --> Y : q 0 0 0 + (e + ∑ n ∈ range (d - 3), layer q (3 + n)) + q 1 0 0 * a + q 0 1 0 * b + q 0 0 1 * c + q 2 0 0 * a ^ 2 + q 0 2 0 * b ^ 2 + q 0 0 2 * c ^ 2 + q 1 1 0 * a * b + q 1 0 1 * a * c + q 0 1 1 * b * c ≤ 0
    simp [ev_layers 3, sum_range_succ] at X
    --> X : ev d q a b c ≤ q 0 0 0 + (q 0 0 1 * c + q 0 1 0 * b + q 1 0 0 * a) + (q 0 0 2 * c ^ 2 + q 0 1 1 * (b * c) + q 0 2 0 * b ^ 2 + (q 1 0 1 * (a * c) + q 1 1 0 * (a * b)) + q 2 0 0 * a ^ 2) + …
    linarith
  --> L : ¬leaf o (q 0 0 0 + (e + ∑ n ∈ range (d - 3), layer q (3 + n))) (q 1 0 0) (q 0 1 0) (q 0 0 1) (q 2 0 0) (q 0 2 0) (q 0 0 2) (q 1 1 0) (q 1 0 1) (q 0 1 1) x y z u v w = 0
  --> H : next q t keep (e + ∑ n ∈ range (d - keep), layer q (keep + n)) x y z u v w = 0
  · linarith [ev_cut k1 q ha.abs hb.abs hc.abs, ih q _ _ _ _ _ _ _ _ _ H k2 hu hv hw a b c ha hb hc D]

abbrev Tree := ℝ → Tab → Split
def grow (next : Tree) : Tree := fun o p t d e x y z u v w =>
  ∑ b ∈ range 3, if needed o t b x y z u v w = 0 then 0
    else halfStep o (next o) p b (t + 1) d e y z (if b = 2 then x else middle b x u) v w (if b = 2 then u else u / 2)

def tree : ℕ → Tree := Nat.rec (fun _ _ _ _ _ x y z _ _ _ => fail x y z) fun _ => grow

lemma tree_succ (n : ℕ) (f g : Tree) (a : g = tree n) (b : f = grow g) : f = tree (n + 1) := by rw [b, a]; /-> ⊢ grow (tree n) = tree (n + 1) -/ rfl

lemma tree_ok (o : ℝ) (n : ℕ) (p : Tab) : Sound o p (tree n o p) := by
  induction n generalizing p with
  --> ⊢ Sound o p (tree 0 o p)
  | zero => intro t d e x y z u v w H; /-> t d : ℕ;  e x y z u v w : ℝ;  H : tree 0 o p t d e x y z u v w = 0  ⊢ 3 ≤ d → 0 < u → 0 < v → 0 < w → ∀ (a b c : ℝ), Un a → Un b → Un c → Dom o t (x + u * a) (y + v * b) (z + w * c) → ev d p a b c + e ≤ 0 -/ exact absurd (show 1 = 0 from H) one_ne_zero
  | succ n ih =>
    --> ih : ∀ (p : Tab), Sound o p (tree n o p)  ⊢ Sound o p (tree (n + 1) o p)
    intro t d e x y z u v w H hd hu hv hw a b c ha hb hc D
    --> t d : ℕ;  e x y z u v w : ℝ;  H : tree (n + 1) o p t d e x y z u v w = 0;  hd : 3 ≤ d;  hu : 0 < u
    --> hv : 0 < v;  hw : 0 < w;  a b c : ℝ;  ha : Un a;  hb : Un b;  hc : Un c
    --> D : Dom o t (x + u * a) (y + v * b) (z + w * c)  ⊢ ev d p a b c + e ≤ 0
    rw [show tree (n + 1) = grow (tree n) from rfl, grow] at H
    --> H : (∑ b ∈ range 3, if needed o t b x y z u v w = 0 then 0 else halfStep o (tree n o) p b (t + 1) d e y z (if b = 2 then x else middle b x u) v w (if b = 2 then u else u / 2)) = 0
    by_cases st : stay o t x y z u v w = 0
    --> st : stay o t x y z u v w = 0
    · have H := sum_eq_zero_iff.1 H 2 (by simp)
      --> H : (if needed o t 2 x y z u v w = 0 then 0 else halfStep o (tree n o) p 2 (t + 1) d e y z (if 2 = 2 then x else middle 2 x u) v w (if 2 = 2 then u else u / 2)) = 0
      rw [if_neg (by simp [needed, st]), if_pos rfl, if_pos rfl] at H
      --> H : halfStep o (tree n o) p 2 (t + 1) d e y z x v w u = 0
      have := half_ok ih H hd hv hw hu hb hc ha D.next
      --> this : ev d (fun j k i => ∑ n ∈ range (reach 2 (d - (i + j + k))), halve 2 i n * p (i + n) j k) b c a + e ≤ 0
      rw [← ev_rot] at this
      --> this : ev d (fun i j k => ∑ n ∈ range (reach 2 (d - (i + j + k))), halve 2 i n * p (i + n) j k) a b c + e ≤ 0
      refine le_of_eq_of_le (congrArg (· + e) (sum_congr rfl fun m hm => ?_)) this
      --> m : ℕ × ℕ × ℕ;  hm : m ∈ simplex d
      --> ⊢ p m.1 m.2.1 m.2.2 * (a ^ m.1 * b ^ m.2.1 * c ^ m.2.2) = (fun i j k => ∑ n ∈ range (reach 2 (d - (i + j + k))), halve 2 i n * p (i + n) j k) m.1 m.2.1 m.2.2 * (a ^ m.1 * b ^ m.2.1 * c ^ m.2.2)
      simp [reach, halve, show 1 ≤ d - (m.1 + m.2.1 + m.2.2) by simp at hm; /-> hm : m.1 + m.2.1 + m.2.2 < d -/ omega]
    --> st : ¬stay o t x y z u v w = 0
    obtain ⟨s, hs, a', ha', rfl⟩ : ∃ s ∈ range 2, ∃ a', Un a' ∧ a = 1 / 2 * a' + ((s : ℝ) - 1 / 2) := by
      by_cases h : a ≤ 0
      --> h : a ≤ 0
      · exact ⟨0, by simp, 2 * a + 1, ⟨by linarith [ha.1], by linarith⟩, by push_cast; /-> ⊢ a = 1 / 2 * (2 * a + 1) + (0 - 1 / 2) -/ ring⟩
      --> h : ¬a ≤ 0
      · exact ⟨1, by simp, 2 * a - 1, ⟨by linarith, by linarith [ha.2]⟩, by push_cast; /-> ⊢ a = 1 / 2 * (2 * a - 1) + (1 - 1 / 2) -/ ring⟩
    --> ⊢ ev d p (1 / 2 * a' + (↑s - 1 / 2)) b c + e ≤ 0
    rw [show x + u * (1 / 2 * a' + ((s : ℝ) - 1 / 2)) = middle s x u + u / 2 * a' by unfold middle; ring] at D
    --> D : Dom o t (middle s x u + u / 2 * a') (y + v * b) (z + w * c)
    have D := D.next
    --> D : Dom o (t + 1) (y + v * b) (z + w * c) (middle s x u + u / 2 * a')
    have H := sum_eq_zero_iff.1 H s (by simp at hs ⊢; /-> hs : s ≤ 1  ⊢ s < 3 -/ omega)
    --> H : (if needed o t s x y z u v w = 0 then 0 else halfStep o (tree n o) p s (t + 1) d e y z (if s = 2 then x else middle s x u) v w (if s = 2 then u else u / 2)) = 0
    simp only [needed, if_neg st, if_neg (mem_range.1 hs).ne] at H
    --> H : (if alive (t + 1) y z (middle s x u) v w (u / 2) = 0 then 0 else halfStep o (tree n o) p s (t + 1) d e y z (middle s x u) v w (u / 2)) = 0
    have A := ha'.mul (half_pos hu); have B := hb.mul hv; have C := hc.mul hw
    --> A : -(u / 2) < u / 2 * a' ∧ u / 2 * a' ≤ u / 2;  B : -v < v * b ∧ v * b ≤ v
    --> C : -w < w * c ∧ w * c ≤ w
    rw [if_neg (by
      --> ⊢ ¬alive (t + 1) y z (middle s x u) v w (u / 2) = 0
      unfold alive; split_ifs
      --> h✝ : (t + 1) % 3 = 0  ⊢ ¬meets y z (middle s x u) v w (u / 2) = 0
      · exact meets_ok B C A D ‹_›
      --> h✝¹ : ¬(t + 1) % 3 = 0;  h✝ : (t + 1) % 3 = 1  ⊢ ¬meets (middle s x u) y z (u / 2) v w = 0
      · exact meets_ok A B C D.next.next (by omega)
      --> h✝¹ : ¬(t + 1) % 3 = 0;  h✝ : ¬(t + 1) % 3 = 1  ⊢ ¬meets z (middle s x u) y w (u / 2) v = 0
      · exact meets_ok C A B D.next (by omega))] at H
    --> H : halfStep o (tree n o) p s (t + 1) d e y z (middle s x u) v w (u / 2) = 0
    have := half_ok ih H hd hv hw (half_pos hu) hb hc ha' D
    --> this : ev d (fun j k i => ∑ n ∈ range (reach s (d - (i + j + k))), halve s i n * p (i + n) j k) b c a' + e ≤ 0
    rwa [ev_shift d p _ (s - 1 / 2) (1 / 2) fun j k i => by simp only [reach, halve, if_neg (mem_range.1 hs).ne]] at this

def moved (d : ℕ) (o x u : ℝ) (p : Tab) : Tab := fun j k i => ∑ n ∈ range (d - (i + j + k)), place o x u i n * p (i + n) j k

def boxWith (f : Tree) (o d s1 s2 s3 : ℕ) (x y z u v w : ℝ) : ℕ := f o (moved d o z w (moved d o y v
  (moved d o x u fun i j k => if i + j + k < d then start o s1 s2 s3 i j k else 0))) 0 d 0 x y z u v w

lemma box_tree (n : ℕ) (f : Tree) (a : f = tree n) (b : Numerics.box = boxWith f) : ∃ n, Numerics.box = boxWith (tree n) :=
  ⟨n, a ▸ b⟩

open Lean Meta Elab Tactic in
/-- Cuts the nested functions out of `Numerics.box`, so that the kernel compares them with `tree` one level at a time. -/
elab "by_levels" : tactic =>
  liftMetaFinishingTactic fun goal => withLocalDeclD `o (mkConst ``Real) fun o => withLocalDeclD `p (mkConst ``Tab) fun p => do
    let under (n : ℕ) (e : Expr) := (fun e : Expr => e.bindingBody!.consumeMData)^[n] e.consumeMData
    let past (n : ℕ) (e : Expr) := (fun e : Expr => e.letBody!.consumeMData)^[n] e
    let mut e := (past 7 ((past 1 (under 11 (← getConstInfo ``Numerics.box).value!)).instantiate1 o)).instantiate1 p
    let mut levels := []
    while e.isLet do
      levels := (← mkLambdaFVars #[o, p] ((past 1 e).letValue!.instantiate1 e.letValue!)) :: levels
      e := past 3 ((past 1 (under 10 e.letValue!)).instantiate1 p)
    let mut n := 0
    let mut g := mkApp (mkConst ``tree) (mkNatLit 0)
    let mut proof ← mkEqRefl g
    for f in levels do
      proof := mkApp5 (mkConst ``tree_succ) (mkNatLit n) f g proof (mkApp2 (mkConst ``Eq.refl [1]) (mkConst ``Jellium.Tree) f)
      g := f
      n := n + 1
    goal.assign (mkApp4 (mkConst ``box_tree) (mkNatLit n) g proof (← mkEqRefl (mkConst ``Numerics.box)))

set_option maxHeartbeats 2000000 in
lemma box_eq : ∃ n, Numerics.box = boxWith (tree n) := by by_levels

lemma ev_guard (d) (p : Tab) (x y z) : ev d (fun i j k => if i + j + k < d then p i j k else 0) x y z = ev d p x y z :=
  sum_congr rfl fun v hv => by simp only [if_pos (mem_simplex.1 hv)]

theorem box_ok {o d s1 s2 s3 x y z u v w} (H : Numerics.box o d s1 s2 s3 x y z u v w = 0) (hd : 3 ≤ d) {A B C : ℝ}
    (hA : -u < A - x ∧ A - x ≤ u) (hB : -v < B - y ∧ B - y ≤ v) (hC : -w < C - z ∧ C - z ≤ w) (D : Dom o 0 A B C) :
    ev d (start o s1 s2 s3) (o + (1 - 3 / 2 * o) * A) (o + (1 - 3 / 2 * o) * B) (o + (1 - 3 / 2 * o) * C) ≤ 0 := by
  have F {A x u : ℝ} (h : -u < A - x ∧ A - x ≤ u) : 0 < u ∧ ∃ a, Un a ∧ A = x + u * a := by
    have p : 0 < u := by linarith
    exact ⟨p, (A - x) / u, ⟨by rw [lt_div_iff₀ p]; linarith, (div_le_one p).2 h.2⟩, by field_simp; /-> ⊢ A = x + (A - x) -/ ring⟩
  obtain ⟨hu, a, ha, rfl⟩ := F hA
  --> hu : 0 < u;  a : ℝ;  ha : Un a;  hA : -u < x + u * a - x ∧ x + u * a - x ≤ u
  --> D : Dom (↑o) 0 (x + u * a) B C
  --> ⊢ ev d (start o s1 s2 s3) (↑o + (1 - 3 / 2 * ↑o) * (x + u * a)) (↑o + (1 - 3 / 2 * ↑o) * B) (↑o + (1 - 3 / 2 * ↑o) * C) ≤ 0
  obtain ⟨hv, b, hb, rfl⟩ := F hB
  --> hv : 0 < v;  b : ℝ;  hb : Un b;  hB : -v < y + v * b - y ∧ y + v * b - y ≤ v
  --> D : Dom (↑o) 0 (x + u * a) (y + v * b) C
  --> ⊢ ev d (start o s1 s2 s3) … (↑o + (1 - 3 / 2 * ↑o) * (y + v * b)) (↑o + (1 - 3 / 2 * ↑o) * C) ≤ 0
  obtain ⟨hw, c, hc, rfl⟩ := F hC
  --> hw : 0 < w;  c : ℝ;  hc : Un c;  hC : -w < z + w * c - z ∧ z + w * c - z ≤ w
  --> D : Dom (↑o) 0 (x + u * a) (y + v * b) (z + w * c)
  --> ⊢ ev d (start o s1 s2 s3) … … (↑o + (1 - 3 / 2 * ↑o) * (z + w * c)) ≤ 0
  obtain ⟨n, E⟩ := box_eq
  --> n : ℕ;  E : Numerics.box = boxWith (tree n)
  rw [E, boxWith] at H
  --> H : tree n (↑o) (moved d (↑o) z w (moved d (↑o) y v (moved d (↑o) x u fun i j k => if i + j + k < d then start o s1 s2 s3 i j k else 0))) 0 d 0 x y z u v w = 0
  have := tree_ok _ _ _ _ _ _ _ _ _ _ _ _ H hd hu hv hw a b c ha hb hc D
  --> this : ev d (moved d (↑o) z w (moved d (↑o) y v (moved d (↑o) x u fun i j k => if i + j + k < d then start o s1 s2 s3 i j k else 0))) a b c + 0 ≤ 0
  have M (x u p) := ev_shift d p (moved d o x u p) (o + (1 - 3 / 2 * o) * x) ((1 - 3 / 2 * o) * u) fun _ _ _ => rfl
  --> M : ∀ (x u : ℝ) (p : Tab) (x_1 y z : ℝ), ev d (moved d (↑o) x u p) y z x_1 = ev d p ((1 - 3 / 2 * ↑o) * u * x_1 + (↑o + (1 - 3 / 2 * ↑o) * x)) y z
  rw [M, M, M, add_zero, ev_guard] at this
  --> this : ev d (start o s1 s2 s3) ((1 - 3 / 2 * ↑o) * u * a + (↑o + (1 - 3 / 2 * ↑o) * x)) ((1 - 3 / 2 * ↑o) * v * b + (↑o + (1 - 3 / 2 * ↑o) * y)) ((1 - 3 / 2 * ↑o) * w * c + (↑o + (1 - 3 / 2 * ↑o) * z)) ≤ 0
  convert this using 2 <;> ring

end
end Jellium

/-! ## The checks in one variable are sound, and the series for the long-range part -/
namespace Jellium
noncomputable section
open Finset Numerics

lemma exp_taylor {x b : ℝ} {n : ℕ} (h : |x| ≤ b) (hb : b ≤ (n + 1) / 2) :
    |Real.exp x - ∑ m ∈ range n, x ^ m / m.factorial| ≤ b ^ n / n.factorial * 2 := by
  have := Complex.exp_bound' (x := x) (n := n) (by rw [div_le_iff₀ (by positivity)]; simp; /-> ⊢ |x| ≤ 2⁻¹ * (↑n + 1) -/ linarith)
  --> this : ‖Complex.exp ↑x - ∑ m ∈ range n, ↑x ^ m / ↑m.factorial‖ ≤ ‖↑x‖ ^ n / ↑n.factorial * 2
  have : |Real.exp x - ∑ m ∈ range n, x ^ m / m.factorial| ≤ |x| ^ n / n.factorial * 2 := by exact_mod_cast this
  exact this.trans (by gcongr)

def fn (k : ℕ) (x : ℝ) : ℝ := ∑ i ∈ range ns, poly k i * x ^ i + ∑ j ∈ range ng, amp k j * Real.exp (-rate k j * x) +
  if 2 < k then x ^ (-Numerics.sigma) else 0

lemma least_ok (k : ℕ) {c h d : ℝ} (hσ : 0 < Numerics.sigma) (hc : 0 < c) (hx : 0 < d + c) (hd : |d| ≤ h)
    (hr : ∀ j < ng, |rate k j| * h ≤ 12) : least k c h ≤ fn k (d + c) := by
  unfold least
  extract_lets e cp co pot
  --> e cp co : ℕ → ℝ;  pot : ℝ
  --> ⊢ co 0 + pot - |co 1 - sigma * pot / c| * h - ∑ n ∈ range (ns + 22), |co (n + 2)| * h ^ (n + 2) - (∑ j ∈ range ng, |e j * taylor k j 24|) * (2 * h ^ 24) ≤ fn k (d + c)
  have P : ∑ n ∈ range (ns + 24), (∑ i ∈ range (ns - n), binom (n + i) n * poly k (n + i) * cp i) * d ^ n =
      ∑ i ∈ range ns, poly k i * (d + c) ^ i := by
    simp only [add_pow, sum_mul, mul_sum, sum_sigma']
    --> ⊢ ∑ x ∈ (range (ns + 24)).sigma fun a => range (ns - a), binom (x.fst + x.snd) x.fst * poly k (x.fst + x.snd) * cp x.snd * d ^ x.fst = ∑ x ∈ (range ns).sigma fun a => range (a + 1), poly k x.fst * (d ^ x.snd * c ^ (x.fst - x.snd) * ↑(x.fst.choose x.snd))
    refine sum_nbij' (fun v => ⟨v.1 + v.2, v.1⟩) (fun v => ⟨v.2, v.1 - v.2⟩)
      (by indices) (by indices) (by indices) (by indices) fun _ _ => ?_
    --> x✝¹ : (_ : ℕ) × ℕ;  x✝ : x✝¹ ∈ (range (ns + 24)).sigma fun a => range (ns - a)
    --> ⊢ binom (x✝¹.fst + x✝¹.snd) x✝¹.fst * poly k (x✝¹.fst + x✝¹.snd) * cp x✝¹.snd * d ^ x✝¹.fst = poly k ⟨x✝¹.fst + x✝¹.snd, x✝¹.fst⟩.fst * (d ^ ⟨x✝¹.fst + x✝¹.snd, x✝¹.fst⟩.snd * c ^ (⟨x✝¹.fst + x✝¹.snd, x✝¹.fst⟩.fst - ⟨x✝¹.fst + x✝¹.snd, x✝¹.fst⟩.snd) * ↑(⟨x✝¹.fst + x✝¹.snd, x✝¹.fst⟩.fst.choose ⟨x✝¹.fst + x✝¹.snd, x✝¹.fst⟩.snd))
    simp only [binom, cp, Nat.add_sub_cancel_left]; /-> ⊢ ↑((x✝¹.fst + x✝¹.snd).choose x✝¹.fst) * poly k (x✝¹.fst + x✝¹.snd) * c ^ x✝¹.snd * d ^ x✝¹.fst = poly k (x✝¹.fst + x✝¹.snd) * (d ^ x✝¹.fst * c ^ x✝¹.snd * ↑((x✝¹.fst + x✝¹.snd).choose x✝¹.fst)) -/ ring
  have G : ∑ n ∈ range (ns + 24), (∑ j ∈ range (if n < 24 then ng else 0), e j * taylor k j n) * d ^ n =
      ∑ j ∈ range ng, e j * ∑ n ∈ range 24, (-rate k j * d) ^ n / n.factorial := by
    rw [← sum_subset (range_mono (Nat.le_add_left 24 ns)) fun n _ hn => by rw [if_neg (by simpa using hn)]; /-> n : ℕ;  x✝ : n ∈ range (ns + 24);  hn : n ∉ range 24  ⊢ (∑ j ∈ range 0, e j * taylor k j n) * d ^ n = 0 -/ simp]
    --> ⊢ ∑ x ∈ range 24, (∑ j ∈ range (if x < 24 then ng else 0), e j * taylor k j x) * d ^ x = …
    simp only [mul_sum]; rw [sum_comm]
    --> ⊢ … = ∑ y ∈ range 24, ∑ x ∈ range ng, e x * ((-rate k x * d) ^ y / ↑y.factorial)
    refine sum_congr rfl fun n hn => ?_
    --> n : ℕ;  hn : n ∈ range 24
    --> ⊢ (∑ j ∈ range (if n < 24 then ng else 0), e j * taylor k j n) * d ^ n = ∑ x ∈ range ng, e x * ((-rate k x * d) ^ n / ↑n.factorial)
    rw [if_pos (mem_range.1 hn), sum_mul]
    --> ⊢ ∑ i ∈ range ng, e i * taylor k i n * d ^ n = ∑ x ∈ range ng, e x * ((-rate k x * d) ^ n / ↑n.factorial)
    exact sum_congr rfl fun j _ => by rw [taylor, mul_pow]; /-> j : ℕ;  x✝ : j ∈ range ng  ⊢ e j * ((-rate k j) ^ n / ↑n.factorial) * d ^ n = e j * ((-rate k j) ^ n * d ^ n / ↑n.factorial) -/ ring
  have E : ∑ j ∈ range ng, (e j * ∑ n ∈ range 24, (-rate k j * d) ^ n / n.factorial - amp k j * Real.exp (-rate k j * (d + c))) ≤
      ∑ j ∈ range ng, |e j * taylor k j 24| * (2 * h ^ 24) := by
    refine sum_le_sum fun j hj => ?_
    --> j : ℕ;  hj : j ∈ range ng
    --> ⊢ e j * ∑ n ∈ range 24, (-rate k j * d) ^ n / ↑n.factorial - amp k j * Real.exp (-rate k j * (d + c)) ≤ |e j * taylor k j 24| * (2 * h ^ 24)
    have := exp_taylor (x := -rate k j * d) (b := |rate k j| * h) (n := 24) (by rw [abs_mul, abs_neg]; /-> ⊢ |rate k j| * |d| ≤ |rate k j| * h -/ gcongr)
      (by push_cast; /-> ⊢ |rate k j| * h ≤ (24 + 1) / 2 -/ linarith [hr j (mem_range.1 hj)])
    --> this : |Real.exp (-rate k j * d) - ∑ m ∈ range 24, (-rate k j * d) ^ m / ↑m.factorial| ≤ (|rate k j| * h) ^ 24 / ↑(Nat.factorial 24) * 2
    rw [show amp k j * Real.exp (-rate k j * (d + c)) = e j * Real.exp (-rate k j * d) by
      simp only [e, mul_add, Real.exp_add]; ring, ← mul_sub]
    --> ⊢ e j * (… - Real.exp (-rate k j * d)) ≤ …
    refine (le_abs_self _).trans ?_
    --> ⊢ |e j * (∑ n ∈ range 24, (-rate k j * d) ^ n / ↑n.factorial - Real.exp (-rate k j * d))| ≤ |e j * taylor k j 24| * (2 * h ^ 24)
    rw [abs_mul, abs_sub_comm]
    --> ⊢ |e j| * |Real.exp (-rate k j * d) - …| ≤ …
    refine (mul_le_mul_of_nonneg_left this (abs_nonneg _)).trans_eq ?_
    --> ⊢ |e j| * ((|rate k j| * h) ^ 24 / ↑(Nat.factorial 24) * 2) = |e j * taylor k j 24| * (2 * h ^ 24)
    rw [taylor, abs_mul (e j), abs_div, abs_pow, abs_neg, Nat.abs_cast]; /-> ⊢ … = |e j| * (|rate k j| ^ 24 / ↑(Nat.factorial 24)) * (2 * h ^ 24) -/ ring
  have L : pot - Numerics.sigma * pot / c * d ≤ if 2 < k then (d + c) ^ (-Numerics.sigma) else 0 := by
    simp only [pot]; split_ifs
    --> h✝ : 2 < k
    --> ⊢ Real.exp (Real.log c * -sigma) - sigma * Real.exp (Real.log c * -sigma) / c * d ≤ (d + c) ^ (-sigma)
    · have A := Real.log_le_sub_one_of_pos (div_pos hx hc)
      --> A : Real.log ((d + c) / c) ≤ (d + c) / c - 1
      rw [Real.log_div hx.ne' hc.ne', add_div, div_self hc.ne'] at A
      --> A : Real.log (d + c) - Real.log c ≤ d / c + 1 - 1
      calc _ = Real.exp (Real.log c * -Numerics.sigma) * (-Numerics.sigma * (d / c) + 1) := by ring
        _ ≤ Real.exp (Real.log c * -Numerics.sigma) * Real.exp (-Numerics.sigma * (d / c)) := by
          gcongr; /-> ⊢ -sigma * (d / c) + 1 ≤ Real.exp (-sigma * (d / c)) -/ exact Real.add_one_le_exp _
        _ ≤ _ := by rw [Real.rpow_def_of_pos hx, ← Real.exp_add, Real.exp_le_exp]; /-> ⊢ Real.log c * -sigma + -sigma * (d / c) ≤ Real.log (d + c) * -sigma -/ nlinarith
    --> h✝ : ¬2 < k  ⊢ 0 - sigma * 0 / c * d ≤ 0
    · simp
  have S := Eq.trans (a := ∑ n ∈ range (ns + 22 + 1 + 1), co n * d ^ n)
    (by simp only [co, add_mul, sum_add_distrib]) (congrArg₂ HAdd.hAdd P G)
  --> S : ∑ n ∈ range (ns + 22 + 1 + 1), co n * d ^ n = ∑ i ∈ range ns, poly k i * (d + c) ^ i + ∑ j ∈ range ng, e j * ∑ n ∈ range 24, (-rate k j * d) ^ n / ↑n.factorial
  rw [sum_range_succ', sum_range_succ'] at S
  --> S : ∑ k ∈ range (ns + 22), co (k + 1 + 1) * d ^ (k + 1 + 1) + co (0 + 1) * d ^ (0 + 1) + co 0 * d ^ 0 = …
  have M (a : ℝ) (n : ℕ) : -(|a| * h ^ n) ≤ a * d ^ n := neg_le_of_abs_le (by rw [abs_mul, abs_pow]; /-> a : ℝ;  n : ℕ  ⊢ |a| * |d| ^ n ≤ |a| * h ^ n -/ gcongr)
  have M2 := sum_le_sum fun n (_ : n ∈ range (ns + 22)) => M (co (n + 2)) (n + 2)
  --> M2 : ∑ i ∈ range (ns + 22), -(|co (i + 2)| * h ^ (i + 2)) ≤ ∑ i ∈ range (ns + 22), co (i + 2) * d ^ (i + 2)
  have M1 := M (co 1 - Numerics.sigma * pot / c) 1
  --> M1 : -(|co 1 - sigma * pot / c| * h ^ 1) ≤ (co 1 - sigma * pot / c) * d ^ 1
  rw [sum_neg_distrib] at M2
  --> M2 : -∑ x ∈ range (ns + 22), |co (x + 2)| * h ^ (x + 2) ≤ ∑ i ∈ range (ns + 22), co (i + 2) * d ^ (i + 2)
  rw [sum_sub_distrib, ← sum_mul] at E
  --> E : ∑ x ∈ range ng, e x * ∑ n ∈ range 24, (-rate k x * d) ^ n / ↑n.factorial - ∑ x ∈ range ng, amp k x * Real.exp (-rate k x * (d + c)) ≤ (∑ i ∈ range ng, |e i * taylor k i 24|) * (2 * h ^ 24)
  change ∑ n ∈ range (ns + 22), co (n + 2) * d ^ (n + 2) + co 1 * d ^ 1 + _ = _ at S
  --> S : ∑ n ∈ range (ns + 22), co (n + 2) * d ^ (n + 2) + co 1 * d ^ 1 + co 0 * d ^ 0 = …
  unfold fn
  --> ⊢ … ≤ ∑ i ∈ range ns, poly k i * (d + c) ^ i + ∑ j ∈ range ng, amp k j * Real.exp (-rate k j * (d + c)) + if 2 < k then (d + c) ^ (-sigma) else 0
  linarith

lemma line_ok (hσ : 0 < Numerics.sigma) (n k : ℕ) {c h x : ℝ} (H : line n k c h = 0) (hc : h ≤ c)
    (hr : ∀ j < ng, |rate k j| * h ≤ 12) (a : c - h < x) (b : x ≤ c + h) : 0 ≤ fn k x := by
  induction n generalizing c h with
  --> H : line 0 k c h = 0
  | zero => rw [line] at H; /-> H : (if 0 = 0 then fail (↑k) c h else if 0 ≤ least k c h then 0 else line (0 - 1) k (c - h / 2) (h / 2) + line (0 - 1) k (c + h / 2) (h / 2)) = 0 -/ simp [fail, Numerics.stop] at H
  | succ n ih =>
    --> ih : ∀ {c h : ℝ}, line n k c h = 0 → h ≤ c → (∀ j < ng, |rate k j| * h ≤ 12) → c - h < x → x ≤ c + h → 0 ≤ fn k x
    --> H : line (n + 1) k c h = 0
    rw [line, if_neg (by omega)] at H
    --> H : (if 0 ≤ least k c h then 0 else line (n + 1 - 1) k (c - h / 2) (h / 2) + line (n + 1 - 1) k (c + h / 2) (h / 2)) = 0
    split_ifs at H with L
    --> L : 0 ≤ least k c h;  H : 0 = 0
    · simpa using L.trans (least_ok k (d := x - c) hσ (by linarith) (by linarith) (abs_le.2 ⟨by linarith, by linarith⟩) hr)
    --> L : ¬0 ≤ least k c h
    --> H : line (n + 1 - 1) k (c - h / 2) (h / 2) + line (n + 1 - 1) k (c + h / 2) (h / 2) = 0
    have H := Nat.add_eq_zero_iff.1 H
    --> H : line (n + 1 - 1) k (c - h / 2) (h / 2) = 0 ∧ line (n + 1 - 1) k (c + h / 2) (h / 2) = 0
    by_cases g : x ≤ c
    --> g : x ≤ c
    · exact ih H.1 (by linarith) (fun j hj => by linarith [hr j hj]) (by linarith) (by linarith)
    --> g : ¬x ≤ c
    · exact ih H.2 (by linarith) (fun j hj => by linarith [hr j hj]) (by linarith) (by linarith)

lemma span_ok (hσ : 0 < Numerics.sigma) {k n : ℕ} {lo hi x : ℝ} (H : span k lo hi n = 0) (h0 : 0 ≤ lo)
    (a : lo < x) (b : x ≤ hi) : 0 ≤ fn k x := by
  unfold span at H
  --> H : (have h := (hi - lo) / ↑(2 * (n + 1)); (∑ j ∈ range ng, if |rate k j| * h ≤ 12 then 0 else 1) + ∑ i ∈ range (n + 1), line 30 k (lo + ↑(2 * i + 1) * h) h) = 0
  extract_lets h at H
  --> h : ℝ
  --> H : (∑ j ∈ range ng, if |rate k j| * h ≤ 12 then 0 else 1) + ∑ i ∈ range (n + 1), line 30 k (lo + ↑(2 * i + 1) * h) h = 0
  have hp : 0 < h := div_pos (by linarith) (by positivity)
  have he : hi - lo = (n + 1 : ℕ) * (2 * h) := by simp only [h]; push_cast; /-> ⊢ hi - lo = (↑n + 1) * (2 * ((hi - lo) / (2 * (↑n + 1)))) -/ field_simp
  clear_value h
  simp only [Nat.add_eq_zero_iff, sum_eq_zero_iff, mem_range, Ne.ite_eq_left_iff zero_ne_one] at H
  --> H : (∀ i < ng, |rate k i| * h ≤ 12) ∧ ∀ i < n + 1, line 30 k (lo + ↑(2 * i + 1) * h) h = 0
  obtain ⟨s, hs⟩ := Nat.exists_eq_add_one.2 (Nat.ceil_pos.2 (div_pos (sub_pos.2 a) (mul_pos two_pos hp)))
  --> s : ℕ;  hs : ⌈(x - lo) / (2 * h)⌉₊ = s + 1
  have G (n : ℕ) : s < n ↔ x - lo ≤ n * (2 * h) := by rw [← div_le_iff₀ (by positivity), ← Nat.ceil_le, hs]; /-> ⊢ s < n ↔ s + 1 ≤ n -/ rfl
  have u := (G (s + 1)).1 (by omega)
  --> u : x - lo ≤ ↑(s + 1) * (2 * h)
  have l := (G s).not.1 (by omega)
  --> l : ¬x - lo ≤ ↑s * (2 * h)
  have : 0 ≤ s * h := by positivity
  push_cast at u
  --> u : x - lo ≤ (↑s + 1) * (2 * h)
  refine line_ok hσ _ k (H.2 s ((G _).2 (by linarith))) ?_ H.1 ?_ ?_ <;> push_cast <;> linarith

lemma beyond_ok {k t : ℕ} {X x : ℝ} (H : beyond k t X = 0) (ht : t < ng) (h : X ≤ x) :
    0 ≤ ∑ j ∈ range ng, amp k j * Real.exp (-rate k j * x) := by
  unfold beyond at H
  --> H : (if 0 ≤ amp k t then ∑ j ∈ range ng, if j = t ∨ rate k t ≤ rate k j ∧ ↑ng * |amp k j| * Real.exp ((rate k t - rate k j) * X) ≤ amp k t then 0 else 1 else 1) = 0
  split_ifs at H with a
  --> a : 0 ≤ amp k t;  H : (∑ j ∈ range ng, …) = 0
  simp only [sum_eq_zero_iff, Ne.ite_eq_left_iff zero_ne_one] at H
  --> H : ∀ i ∈ range ng, i = t ∨ rate k t ≤ rate k i ∧ ↑ng * |amp k i| * Real.exp ((rate k t - rate k i) * X) ≤ amp k t
  have n0 : (0 : ℝ) < ng := by exact_mod_cast (Nat.zero_le _).trans_lt ht
  let m := amp k t * Real.exp (-rate k t * x)
  have m0 : 0 ≤ m / ng := by positivity
  refine le_of_eq_of_le (b := ∑ j ∈ range ng, ((if j = t then m else 0) - m / ng))
    (by simp [ht, mul_div_cancel₀ _ n0.ne']) (sum_le_sum fun j hj => ?_)
  --> j : ℕ;  hj : j ∈ range ng  ⊢ (if j = t then m else 0) - m / ↑ng ≤ amp k j * Real.exp (-rate k j * x)
  split_ifs with e
  --> e : j = t  ⊢ m - m / ↑ng ≤ amp k j * Real.exp (-rate k j * x)
  · rw [e]; /-> ⊢ m - m / ↑ng ≤ amp k t * Real.exp (-rate k t * x) -/ exact sub_le_self _ m0
  --> e : ¬j = t  ⊢ 0 - m / ↑ng ≤ amp k j * Real.exp (-rate k j * x)
  obtain ⟨r, b⟩ := (H j hj).resolve_left e
  --> r : rate k t ≤ rate k j;  b : ↑ng * |amp k j| * Real.exp ((rate k t - rate k j) * X) ≤ amp k t
  rw [zero_sub]; apply neg_le_of_abs_le
  --> ⊢ |amp k j * Real.exp (-rate k j * x)| ≤ m / ↑ng
  rw [le_div_iff₀ n0, abs_mul, Real.abs_exp]
  --> ⊢ |amp k j| * Real.exp (-rate k j * x) * ↑ng ≤ m
  refine le_trans ?_ (mul_le_mul_of_nonneg_right b (Real.exp_pos _).le)
  --> ⊢ … ≤ ↑ng * |amp k j| * Real.exp ((rate k t - rate k j) * X) * Real.exp (-rate k t * x)
  rw [mul_assoc ((ng : ℝ) * _), ← Real.exp_add, mul_comm, ← mul_assoc]
  --> ⊢ ↑ng * |amp k j| * Real.exp (-rate k j * x) ≤ ↑ng * |amp k j| * Real.exp ((rate k t - rate k j) * X + -rate k t * x)
  exact mul_le_mul_of_nonneg_left (Real.exp_le_exp.2 (by nlinarith)) (by positivity)

open MeasureTheory in
lemma long_series (hσ : 0 < Numerics.sigma) (hα : 0 < alpha) (hf : alpha * far ≤ ((ns + 1 : ℕ) : ℝ) / 2) {x : ℝ}
    (h0 : 0 ≤ x) (h1 : x ≤ far) : |long Numerics.sigma alpha x - ∑ n ∈ range ns, series n * x ^ n| ≤ serr := by
  have I := int_rpow hσ hα
  --> I : IntegrableOn (fun t => t ^ (sigma - 1)) (Set.Ioc 0 alpha) volume ∧ ∫ (t : ℝ) in Set.Ioc 0 alpha, t ^ (sigma - 1) = alpha ^ sigma / sigma
  have J (n : ℕ) := int_rpow (σ := n + Numerics.sigma) (by positivity) hα
  --> J : ∀ (n : ℕ), IntegrableOn (fun t => t ^ (↑n + sigma - 1)) (Set.Ioc 0 alpha) volume ∧ ∫ (t : ℝ) in Set.Ioc 0 alpha, t ^ (↑n + sigma - 1) = alpha ^ (↑n + sigma) / (↑n + sigma)
  have A : apow = alpha ^ Numerics.sigma := (Real.rpow_def_of_pos hα _).symm
  have E (n : ℕ) : series n * x ^ n = ∫ t in Set.Ioc 0 alpha, (-x) ^ n / n.factorial * t ^ (n + Numerics.sigma - 1) := by
    rw [integral_const_mul, (J n).2, series, A, Real.rpow_add hα, Real.rpow_natCast, neg_pow alpha, neg_pow x]; /-> ⊢ alpha ^ sigma * ((-1) ^ n * alpha ^ n) / ↑n.factorial / (↑n + sigma) * x ^ n = (-1) ^ n * x ^ n / ↑n.factorial * (alpha ^ n * alpha ^ sigma / (↑n + sigma)) -/ ring
  have K (n) (_ : n ∈ range ns) := Integrable.const_mul (J n).1 ((-x) ^ n / n.factorial)
  --> K : ∀ n ∈ range ns, Integrable (fun x_2 => (-x) ^ n / ↑n.factorial * x_2 ^ (↑n + sigma - 1)) (volume.restrict (Set.Ioc 0 alpha))
  simp only [E]
  --> ⊢ |long sigma alpha x - ∑ x_1 ∈ range ns, ∫ (t : ℝ) in Set.Ioc 0 alpha, (-x) ^ x_1 / ↑x_1.factorial * t ^ (↑x_1 + sigma - 1)| ≤ serr
  rw [← integral_finsetSum _ K, long, ← integral_sub (I.1.mul_continuousOn_of_subset (by fun_prop) measurableSet_Ioc
    isCompact_Icc Set.Ioc_subset_Icc_self) (integrable_finsetSum _ K), serr, A, ← I.2, ← integral_const_mul]
  --> ⊢ |∫ (a : ℝ) in Set.Ioc 0 alpha, a ^ (sigma - 1) * Real.exp (-a * x) - ∑ i ∈ range ns, (-x) ^ i / ↑i.factorial * a ^ (↑i + sigma - 1)| ≤ ∫ (a : ℝ) in Set.Ioc 0 alpha, (alpha * far) ^ ns / ↑ns.factorial * 2 * a ^ (sigma - 1)
  refine norm_integral_le_of_norm_le (G := ℝ) (Integrable.const_mul I.1 _) ((ae_restrict_mem measurableSet_Ioc).mono fun t ⟨a, b⟩ => ?_)
  --> t : ℝ;  x✝ : t ∈ Set.Ioc 0 alpha;  a : 0 < t;  b : t ≤ alpha
  --> ⊢ ‖t ^ (sigma - 1) * Real.exp (-t * x) - ∑ i ∈ range ns, (-x) ^ i / ↑i.factorial * t ^ (↑i + sigma - 1)‖ ≤ … * t ^ (sigma - 1)
  have := exp_taylor (x := -t * x) (b := alpha * far) (n := ns)
    (by rw [abs_mul, abs_neg, abs_of_pos a, abs_of_nonneg h0]; gcongr) (by exact_mod_cast hf)
  --> this : |Real.exp (-t * x) - ∑ m ∈ range ns, (-t * x) ^ m / ↑m.factorial| ≤ (alpha * far) ^ ns / ↑ns.factorial * 2
  refine le_of_eq_of_le ?_ (mul_le_mul_of_nonneg_right this (by positivity))
  --> ⊢ … = |Real.exp (-t * x) - ∑ m ∈ range ns, (-t * x) ^ m / ↑m.factorial| * t ^ (sigma - 1)
  conv_rhs => rw [← abs_of_pos (Real.rpow_pos_of_pos a (Numerics.sigma - 1)), ← abs_mul, sub_mul, sum_mul, mul_comm]
  --> ⊢ … = |t ^ (sigma - 1) * Real.exp (-t * x) - ∑ i ∈ range ns, (-t * x) ^ i / ↑i.factorial * t ^ (sigma - 1)|
  rw [Real.norm_eq_abs]; congr 2
  --> ⊢ ∑ i ∈ range ns, (-x) ^ i / ↑i.factorial * t ^ (↑i + sigma - 1) = ∑ i ∈ range ns, (-t * x) ^ i / ↑i.factorial * t ^ (sigma - 1)
  exact sum_congr rfl fun n _ => by
    --> n : ℕ;  x✝ : n ∈ range ns
    --> ⊢ (-x) ^ n / ↑n.factorial * t ^ (↑n + sigma - 1) = (-t * x) ^ n / ↑n.factorial * t ^ (sigma - 1)
    rw [add_sub_assoc, Real.rpow_add a, Real.rpow_natCast, mul_pow, neg_pow t, neg_pow x]; /-> ⊢ (-1) ^ n * x ^ n / ↑n.factorial * (t ^ n * t ^ (sigma - 1)) = (-1) ^ n * t ^ n * x ^ n / ↑n.factorial * t ^ (sigma - 1) -/ ring

end
end Jellium

/-! ## The tables are the kernel's coefficients -/
namespace Jellium
noncomputable section
open Finset Numerics

lemma leg_rec (l m) : leg (l + 2) m =
    ((2 * l + 3) * (if m = 0 then 0 else leg (l + 1) (m - 1)) - (l + 1) * leg l m) / (l + 2) := by
  rw [leg, if_neg (by omega)]; simp only [Nat.add_sub_cancel, show l + 2 - 1 = l + 1 from rfl]; push_cast; /-> ⊢ (((2 * (↑l + 2) - 1) * …) - (↑l + 2 - 1) * leg l m) / (↑l + 2) = (((2 * ↑l + 3) * if m = 0 then 0 else leg (l + 1) (m - 1)) - (↑l + 1) * leg l m) / (↑l + 2) -/ ring

lemma leg_zero (l m) (h : l < m) : leg l m = 0 := by
  induction l using Nat.twoStepInduction generalizing m with
  --> h : 0 < m  ⊢ leg 0 m = 0
  | zero => rw [leg]; /-> ⊢ (if 0 < 2 then ↑(if m = 0 then 1 else 0) else (((2 * ↑0 - 1) * if m = 0 then 0 else leg (0 - 1) (m - 1)) - (↑0 - 1) * leg (0 - 2) m) / ↑0) = 0 -/ simp [h.ne']
  --> h : 1 < m  ⊢ leg 1 m = 0
  | one => rw [leg]; /-> ⊢ (if 1 < 2 then ↑(if m = 1 then 1 else 0) else (((2 * ↑1 - 1) * if m = 0 then 0 else leg (1 - 1) (m - 1)) - (↑1 - 1) * leg (1 - 2) m) / ↑1) = 0 -/ simp [h.ne']
  --> a : ∀ (m : ℕ), l < m → leg l m = 0;  b : ∀ (m : ℕ), l + 1 < m → leg (l + 1) m = 0;  h : l + 2 < m
  --> ⊢ leg (l + 2) m = 0
  | more l a b => rw [leg_rec, a m (by omega), b (m - 1) (by omega)]; /-> ⊢ (((2 * ↑l + 3) * if m = 0 then 0 else 0) - (↑l + 1) * 0) / (↑l + 2) = 0 -/ simp

lemma leg_sum (l s P) : Q l s P = ∑ m ∈ range (l + 1), leg l m * (s ^ m * P ^ ((l - m) / 2)) := by
  induction l using Nat.twoStepInduction with
  --> ⊢ Q 0 s P = ∑ m ∈ range (0 + 1), leg 0 m * (s ^ m * P ^ ((0 - m) / 2))
  | zero => simp [Q_zero]; rw [leg]; /-> ⊢ 1 = if 0 < 2 then ↑(if 0 = 0 then 1 else 0) else (((2 * ↑0 - 1) * if 0 = 0 then 0 else leg (0 - 1) (0 - 1)) - (↑0 - 1) * leg (0 - 2) 0) / ↑0 -/ simp
  --> ⊢ Q 1 s P = ∑ m ∈ range (1 + 1), leg 1 m * (s ^ m * P ^ ((1 - m) / 2))
  | one => simp [Q_one, sum_range_succ]; rw [leg, leg.eq_1 1 1]; /-> ⊢ s = (if 1 < 2 then ↑(if 0 = 1 then 1 else 0) else (((2 * ↑1 - 1) * if 0 = 0 then 0 else leg (1 - 1) (0 - 1)) - (↑1 - 1) * leg (1 - 2) 0) / ↑1) + (if 1 < 2 then ↑(if 1 = 1 then 1 else 0) else (((2 * ↑1 - 1) * if 1 = 0 then 0 else leg (1 - 1) (1 - 1)) - (↑1 - 1) * leg (1 - 2) 1) / ↑1) * s -/ simp
  | more l a b =>
    --> a : Q l s P = ∑ m ∈ range (l + 1), leg l m * (s ^ m * P ^ ((l - m) / 2))
    --> b : Q (l + 1) s P = ∑ m ∈ range (l + 1 + 1), leg (l + 1) m * (s ^ m * P ^ ((l + 1 - m) / 2))
    --> ⊢ Q (l + 2) s P = ∑ m ∈ range (l + 2 + 1), leg (l + 2) m * (s ^ m * P ^ ((l + 2 - m) / 2))
    have A : P * Q l s P = ∑ m ∈ range (l + 2 + 1), leg l m * (s ^ m * P ^ ((l + 2 - m) / 2)) := by
      rw [sum_range_succ, sum_range_succ, leg_zero l (l + 1) (by omega), leg_zero l (l + 2) (by omega), a, mul_sum]
      --> ⊢ ∑ i ∈ range (l + 1), P * (leg l i * (s ^ i * P ^ ((l - i) / 2))) = ∑ x ∈ range (l + 1), leg l x * (s ^ x * P ^ ((l + 2 - x) / 2)) + 0 * (s ^ (l + 1) * P ^ ((l + 2 - (l + 1)) / 2)) + 0 * (s ^ (l + 2) * P ^ ((l + 2 - (l + 2)) / 2))
      simp only [zero_mul, add_zero]
      --> ⊢ ∑ i ∈ range (l + 1), P * (leg l i * (s ^ i * P ^ ((l - i) / 2))) = ∑ x ∈ range (l + 1), leg l x * (s ^ x * P ^ ((l + 2 - x) / 2))
      exact sum_congr rfl fun m hm => by rw [show (l + 2 - m) / 2 = (l - m) / 2 + 1 by simp at hm; omega]; /-> m : ℕ;  hm : m ∈ range (l + 1)  ⊢ P * (leg l m * (s ^ m * P ^ ((l - m) / 2))) = leg l m * (s ^ m * P ^ ((l - m) / 2 + 1)) -/ ring
    have B : s * Q (l + 1) s P = ∑ m ∈ range (l + 2 + 1),
        (if m = 0 then 0 else leg (l + 1) (m - 1)) * (s ^ m * P ^ ((l + 2 - m) / 2)) := by
      rw [sum_range_succ', b, mul_sum, if_pos rfl, zero_mul, add_zero]
      --> ⊢ ∑ i ∈ range (l + 1 + 1), s * (leg (l + 1) i * (s ^ i * P ^ ((l + 1 - i) / 2))) = ∑ k ∈ range (l + 2), (if k + 1 = 0 then 0 else leg (l + 1) (k + 1 - 1)) * (s ^ (k + 1) * P ^ ((l + 2 - (k + 1)) / 2))
      exact sum_congr rfl fun m hm => by rw [show l + 2 - (m + 1) = l + 1 - m by omega]; simp; /-> m : ℕ;  hm : m ∈ range (l + 2)  ⊢ s * (leg (l + 1) m * (s ^ m * P ^ ((l + 1 - m) / 2))) = leg (l + 1) m * (s ^ (m + 1) * P ^ ((l + 1 - m) / 2)) -/ ring
    rw [Q_rec, A, B, mul_sum, mul_sum, ← sum_sub_distrib, sum_div]
    --> ⊢ ∑ i ∈ range (l + 2 + 1), ((2 * ↑l + 3) * ((if i = 0 then 0 else leg (l + 1) (i - 1)) * (s ^ i * P ^ ((l + 2 - i) / 2))) - (↑l + 1) * (leg l i * (s ^ i * P ^ ((l + 2 - i) / 2)))) / (↑l + 2) = …
    exact sum_congr rfl fun m _ => by rw [leg_rec]; /-> m : ℕ;  x✝ : m ∈ range (l + 2 + 1)  ⊢ ((2 * ↑l + 3) * ((if m = 0 then 0 else leg (l + 1) (m - 1)) * (s ^ m * P ^ ((l + 2 - m) / 2))) - (↑l + 1) * (leg l m * (s ^ m * P ^ ((l + 2 - m) / 2)))) / (↑l + 2) = (((2 * ↑l + 3) * if m = 0 then 0 else leg (l + 1) (m - 1)) - (↑l + 1) * leg l m) / (↑l + 2) * (s ^ m * P ^ ((l + 2 - m) / 2)) -/ ring

def Psi (l r : ℕ) (A : ℝ) : ℝ := ∑ i ∈ range (cnt l), psi l r i * A ^ i
def Hu (k : ℕ) (A : ℝ) : ℝ := ∑ i ∈ range (cnt 0), hu k i * A ^ i

lemma radial_sum (l) (A B : ℝ) : ∑ i ∈ range (cnt l), ∑ j ∈ range (cnt l), radial l i j * (A ^ i * B ^ j) =
    ∑ r ∈ range nr, Psi l r A * Psi l r B - if l = 0 then Hu 0 A * Hu 1 B else 0 := by
  simp only [Psi, Hu, sum_mul_sum]
  --> ⊢ … = ∑ r ∈ range nr, ∑ i ∈ range (cnt l), ∑ j ∈ range (cnt l), psi l r i * A ^ i * (psi l r j * B ^ j) - if l = 0 then ∑ i ∈ range (cnt 0), ∑ j ∈ range (cnt 0), hu 0 i * A ^ i * (hu 1 j * B ^ j) else 0
  simp only [radial, sub_mul, sum_sub_distrib, sum_mul, sum_comm (s := range nr) (t := range (cnt l))]
  --> ⊢ ∑ x ∈ range (cnt l), ∑ x_1 ∈ range (cnt l), ∑ i ∈ range nr, psi l i x * psi l i x_1 * (A ^ x * B ^ x_1) - ∑ x ∈ range (cnt l), ∑ x_1 ∈ range (cnt l), (if l = 0 then hu 0 x * hu 1 x_1 else 0) * (A ^ x * B ^ x_1) = ∑ x ∈ range (cnt l), ∑ y ∈ range (cnt l), ∑ x_1 ∈ range nr, psi l x_1 x * A ^ x * (psi l x_1 y * B ^ y) - …
  congr 1
  --> ⊢ ∑ x ∈ range (cnt l), ∑ x_1 ∈ range (cnt l), ∑ i ∈ range nr, psi l i x * psi l i x_1 * (A ^ x * B ^ x_1) = ∑ x ∈ range (cnt l), ∑ y ∈ range (cnt l), ∑ x_1 ∈ range nr, psi l x_1 x * A ^ x * (psi l x_1 y * B ^ y)
  · exact sum_congr rfl fun _ _ => sum_congr rfl fun _ _ => sum_congr rfl fun _ _ => by ring
  --> ⊢ ∑ x ∈ range (cnt l), ∑ x_1 ∈ range (cnt l), (if l = 0 then hu 0 x * hu 1 x_1 else 0) * (A ^ x * B ^ x_1) = if l = 0 then ∑ i ∈ range (cnt 0), ∑ j ∈ range (cnt 0), hu 0 i * A ^ i * (hu 1 j * B ^ j) else 0
  split_ifs with h
  --> h : l = 0  ⊢ ∑ x ∈ range (cnt l), ∑ x_1 ∈ range (cnt l), hu 0 x * hu 1 x_1 * (A ^ x * B ^ x_1) = …
  · rw [h]; /-> ⊢ ∑ x ∈ range (cnt 0), ∑ x_1 ∈ range (cnt 0), … = … -/ exact sum_congr rfl fun _ _ => sum_congr rfl fun _ _ => by ring
  --> h : ¬l = 0  ⊢ ∑ x ∈ range (cnt l), ∑ x_1 ∈ range (cnt l), 0 * (A ^ x * B ^ x_1) = 0
  · simp

lemma ev_waves (d n : ℕ) (c : ℕ → ℕ) (hc : ∀ l < n, c l ≤ (d + 1 - l) / 2) (ρ p : Tab)
    (hp : ∀ i j m, p i j m = (∑ l ∈ range n, if m ≤ l ∧ (l - m) / 2 ≤ min i j ∧ max i j - (l - m) / 2 < c l then
      leg l m * ρ l (i - (l - m) / 2) (j - (l - m) / 2) else 0) / 2 ^ m) (A B C : ℝ) : ev d p A B (-C + B + A) =
    ∑ l ∈ range n, (∑ i ∈ range (c l), ∑ j ∈ range (c l), ρ l i j * (A ^ i * B ^ j)) * Q l ((A + B - C) / 2) (A * B) := by
  simp only [sum_mul]
  --> ⊢ ev d p A B (-C + B + A) = ∑ x ∈ range n, ∑ x_1 ∈ range (c x), ∑ i ∈ range (c x), ρ x x_1 i * (A ^ x_1 * B ^ i) * Q x ((A + B - C) / 2) (A * B)
  simp only [ev, hp, ← sum_filter, leg_sum, sum_div, sum_mul, mul_sum]
  simp only [sum_sigma']
  refine sum_nbij' (fun v => ⟨v.2, v.1.1 - (v.2 - v.1.2.2) / 2, v.1.2.1 - (v.2 - v.1.2.2) / 2, v.1.2.2⟩)
    (fun v => ⟨(v.2.1 + (v.1 - v.2.2.2) / 2, v.2.2.1 + (v.1 - v.2.2.2) / 2, v.2.2.2), v.1⟩)
    (by indices) (fun v hv => by have := hc v.1; simp at hv ⊢; omega) (by indices) (by indices) ?_
  rintro ⟨⟨i, j, m⟩, l⟩ h
  --> l i j m : ℕ
  --> h : ⟨(i, j, m), l⟩ ∈ (simplex d).sigma fun a => {a_1 ∈ range n | a.2.2 ≤ a_1 ∧ (a_1 - a.2.2) / 2 ≤ min a.1 a.2.1 ∧ max a.1 a.2.1 - (a_1 - a.2.2) / 2 < c a_1}
  --> ⊢ (long)
  simp only [mem_sigma, mem_filter] at h ⊢
  --> h : (i, j, m) ∈ simplex d ∧ l ∈ range n ∧ m ≤ l ∧ (l - m) / 2 ≤ min i j ∧ max i j - (l - m) / 2 < c l
  --> ⊢ leg l m * ρ l (i - (l - m) / 2) (j - (l - m) / 2) / 2 ^ m * (A ^ i * B ^ j * (-C + B + A) ^ m) = ρ l (i - (l - m) / 2) (j - (l - m) / 2) * (A ^ (i - (l - m) / 2) * B ^ (j - (l - m) / 2)) * (leg l m * (((A + B - C) / 2) ^ m * (A * B) ^ ((l - m) / 2)))
  rw [← pow_sub_mul_pow A (show (l - m) / 2 ≤ i by omega), ← pow_sub_mul_pow B (show (l - m) / 2 ≤ j by omega),
    div_pow, show -C + B + A = A + B - C by ring]
  --> ⊢ … * (A ^ (i - (l - m) / 2) * A ^ ((l - m) / 2) * (B ^ (j - (l - m) / 2) * B ^ ((l - m) / 2)) * (A + B - C) ^ m) = … * (leg l m * ((A + B - C) ^ m / 2 ^ m * (A * B) ^ ((l - m) / 2)))
  ring

lemma ev_K1 (A B C : ℝ) : ev deg K1 A B (-C + B + A) = kernel nl nr Psi A B C - if 0 < nl then Hu 0 A * Hu 1 B else 0 := by
  rw [ev_waves deg nl cnt (fun _ _ => le_rfl) radial K1 fun _ _ _ => rfl]
  --> ⊢ ∑ l ∈ range nl, (∑ i ∈ range (cnt l), ∑ j ∈ range (cnt l), radial l i j * (A ^ i * B ^ j)) * Q l ((A + B - C) / 2) (A * B) = …
  simp only [radial_sum, sub_mul, sum_sub_distrib]
  --> ⊢ ∑ x ∈ range nl, (∑ r ∈ range nr, Psi x r A * Psi x r B) * Q x ((A + B - C) / 2) (A * B) - ∑ x ∈ range nl, (if x = 0 then Hu 0 A * Hu 1 B else 0) * Q x ((A + B - C) / 2) (A * B) = …
  simp [kernel, sum_mul, Q_zero]

lemma ev_K (h : 0 < nl) (A B C : ℝ) :
    ev deg K A B C = 2 * kernel nl nr Psi A B C - Hu 0 A * Hu 1 B - Hu 1 A * Hu 0 B := by
  have : ev deg K A B C = ev deg (fun i j k => K3 i j k + K3 j i k) A B (-C) :=
    sum_congr rfl fun v _ => by rw [K, neg_pow C]; /-> v : ℕ × ℕ × ℕ;  x✝ : v ∈ simplex deg  ⊢ (K3 v.1 v.2.1 v.2.2 + K3 v.2.1 v.1 v.2.2) * (-1) ^ v.2.2 * (A ^ v.1 * B ^ v.2.1 * C ^ v.2.2) = (fun i j k => K3 i j k + K3 j i k) v.1 v.2.1 v.2.2 * (A ^ v.1 * B ^ v.2.1 * ((-1) ^ v.2.2 * C ^ v.2.2)) -/ ring
  rw [this, ev_add, ev_swap deg K3]
  --> ⊢ ev deg K3 A B (-C) + ev deg K3 B A (-C) = 2 * kernel nl nr Psi A B C - Hu 0 A * Hu 1 B - Hu 1 A * Hu 0 B
  simp only [ev_shear deg K2 K3 fun _ _ _ => rfl, ev_shear deg K1 K2 fun _ _ _ => rfl, ev_K1, if_pos h, kernel_symm _ _ _ B A]
  --> ⊢ kernel nl nr Psi A B C - Hu 0 A * Hu 1 B + (kernel nl nr Psi A B C - Hu 0 B * Hu 1 A) = …
  ring

lemma ev_diag (d p) (A : ℝ) : ev d p A A 0 = ∑ i ∈ range d, (∑ j ∈ range (i + 1), p j (i - j) 0) * A ^ i := by
  simp only [ev_layers, sum_mul]
  --> ⊢ ∑ n ∈ range d, ∑ i ∈ range (n + 1), ∑ j ∈ range (n + 1 - i), p i j (n - i - j) * (A ^ i * A ^ j * 0 ^ (n - i - j)) = ∑ x ∈ range d, ∑ i ∈ range (x + 1), p i (x - i) 0 * A ^ x
  refine sum_congr rfl fun n _ => sum_congr rfl fun i hi => ?_
  --> n : ℕ;  x✝ : n ∈ range d;  i : ℕ;  hi : i ∈ range (n + 1)
  --> ⊢ ∑ j ∈ range (n + 1 - i), p i j (n - i - j) * (A ^ i * A ^ j * 0 ^ (n - i - j)) = p i (n - i) 0 * A ^ n
  have hi := mem_range_succ_iff.1 hi
  --> hi : i ≤ n
  rw [sum_eq_single_of_mem (n - i) (by simp; omega) fun j a b => by rw [zero_pow (by simp at a; omega)]; /-> j : ℕ;  a : j ∈ range (n + 1 - i);  b : j ≠ n - i  ⊢ p i j (n - i - j) * (A ^ i * A ^ j * 0) = 0 -/ simp]
  --> ⊢ p i (n - i) (n - i - (n - i)) * (A ^ i * A ^ (n - i) * 0 ^ (n - i - (n - i))) = p i (n - i) 0 * A ^ n
  simp [pow_mul_pow_sub A hi]

lemma sum_cut {a b : ℕ} (h : a ≤ b) (f : ℕ → ℝ) (x : ℝ) :
    ∑ i ∈ range b, (if i < a then f i else 0) * x ^ i = ∑ i ∈ range a, f i * x ^ i := by
  simp only [ite_mul, zero_mul, ← sum_filter]
  congr 1; ext; simp; omega

def pv (n : ℕ) (c : ℕ → ℝ) (x : ℝ) : ℝ := ∑ i ∈ range n, c i * x ^ i

/-- `p` has the coefficients of `f`, whose degree is less than `d`. -/
def Has (d : ℕ) (p : Tab) (f : ℝ → ℝ → ℝ → ℝ) : Prop := ∀ e, d ≤ e → ∀ x y z, ev e p x y z = f x y z

lemma has_guard (d p) : Has d (fun i j k => if i + j + k < d then p i j k else 0) (ev d p) := fun e h x y z => by
  --> ⊢ ev e (fun i j k => if i + j + k < d then p i j k else 0) x y z = ev d p x y z
  simp only [ev, ite_mul, zero_mul, ← sum_filter]
  --> ⊢ ∑ a ∈ simplex e with a.1 + a.2.1 + a.2.2 < d, p a.1 a.2.1 a.2.2 * (x ^ a.1 * y ^ a.2.1 * z ^ a.2.2) = ∑ a ∈ simplex d, p a.1 a.2.1 a.2.2 * (x ^ a.1 * y ^ a.2.1 * z ^ a.2.2)
  congr 1; ext; simp; /-> a✝ : ℕ × ℕ × ℕ  ⊢ a✝.1 + a✝.2.1 + a✝.2.2 < d → a✝.1 + a✝.2.1 + a✝.2.2 < e -/ omega

lemma ev_sub (d) (p q : Tab) (x y z) : ev d (fun i j k => p i j k - q i j k) x y z = ev d p x y z - ev d q x y z := by
  simp only [ev, sub_mul, sum_sub_distrib]
lemma ev_mul (d c) (p : Tab) (x y z) : ev d (fun i j k => c * p i j k) x y z = c * ev d p x y z := by
  simp only [ev, mul_sum, mul_assoc]
lemma ev_sum (d n) (p : ℕ → Tab) (x y z) :
    ev d (fun i j k => ∑ m ∈ range n, p m i j k) x y z = ∑ m ∈ range n, ev d (p m) x y z := by
  simp only [ev, sum_mul]; /-> ⊢ ∑ x_1 ∈ simplex d, ∑ i ∈ range n, p i x_1.1 x_1.2.1 x_1.2.2 * (x ^ x_1.1 * y ^ x_1.2.1 * z ^ x_1.2.2) = ∑ m ∈ range n, ∑ v ∈ simplex d, p m v.1 v.2.1 v.2.2 * (x ^ v.1 * y ^ v.2.1 * z ^ v.2.2) -/ exact sum_comm
lemma ev_one (p x y z) : ev 1 p x y z = p 0 0 0 := by simp [ev_layers]

def up (a b c : ℕ) (p : Tab) : Tab := fun i j k => if a ≤ i ∧ b ≤ j ∧ c ≤ k then p (i - a) (j - b) (k - c) else 0

lemma Has.up {d p f} (h : Has d p f) {a b c e} (he : d + (a + b + c) ≤ e) (x y z) :
    ev e (up a b c p) x y z = x ^ a * y ^ b * z ^ c * f x y z := by
  rw [← h (e - (a + b + c)) (by omega)]
  --> ⊢ ev e (Jellium.up a b c p) x y z = x ^ a * y ^ b * z ^ c * ev (e - (a + b + c)) p x y z
  simp only [ev, Jellium.up, ite_mul, zero_mul, ← sum_filter, mul_sum]
  --> ⊢ ∑ a_1 ∈ simplex e with a ≤ a_1.1 ∧ b ≤ a_1.2.1 ∧ c ≤ a_1.2.2, p (a_1.1 - a) (a_1.2.1 - b) (a_1.2.2 - c) * (x ^ a_1.1 * y ^ a_1.2.1 * z ^ a_1.2.2) = ∑ i ∈ simplex (e - (a + b + c)), x ^ a * y ^ b * z ^ c * (p i.1 i.2.1 i.2.2 * (x ^ i.1 * y ^ i.2.1 * z ^ i.2.2))
  symm
  --> ⊢ … = ∑ a_1 ∈ simplex e with a ≤ a_1.1 ∧ b ≤ a_1.2.1 ∧ c ≤ a_1.2.2, p (a_1.1 - a) (a_1.2.1 - b) (a_1.2.2 - c) * (x ^ a_1.1 * y ^ a_1.2.1 * z ^ a_1.2.2)
  refine sum_nbij' (fun v => (v.1 + a, v.2.1 + b, v.2.2 + c)) (fun v => (v.1 - a, v.2.1 - b, v.2.2 - c))
    (by indices) (by indices) (by indices) (by indices) fun _ _ => ?_
  --> x✝¹ : ℕ × ℕ × ℕ;  x✝ : x✝¹ ∈ simplex (e - (a + b + c))
  --> ⊢ x ^ a * y ^ b * z ^ c * (p x✝¹.1 x✝¹.2.1 x✝¹.2.2 * (x ^ x✝¹.1 * y ^ x✝¹.2.1 * z ^ x✝¹.2.2)) = p ((x✝¹.1 + a, x✝¹.2.1 + b, x✝¹.2.2 + c).1 - a) ((x✝¹.1 + a, x✝¹.2.1 + b, x✝¹.2.2 + c).2.1 - b) ((x✝¹.1 + a, x✝¹.2.1 + b, x✝¹.2.2 + c).2.2 - c) * (x ^ (x✝¹.1 + a, x✝¹.2.1 + b, x✝¹.2.2 + c).1 * y ^ (x✝¹.1 + a, x✝¹.2.1 + b, x✝¹.2.2 + c).2.1 * z ^ (x✝¹.1 + a, x✝¹.2.1 + b, x✝¹.2.2 + c).2.2)
  simp only [Nat.add_sub_cancel]; /-> ⊢ … = p x✝¹.1 x✝¹.2.1 x✝¹.2.2 * (x ^ (x✝¹.1 + a) * y ^ (x✝¹.2.1 + b) * z ^ (x✝¹.2.2 + c)) -/ ring

lemma has_cheb (m) : Has (2 * m + 1) (cheb m) (Ch m) := by
  have Z : Has 1 (cheb 0) (Ch 0) := fun e he x y z => by
    --> e : ℕ;  he : 1 ≤ e;  x y z : ℝ  ⊢ ev e (cheb 0) x y z = Ch 0 x y z
    rw [show cheb 0 = fun i j k => if i + j + k < 1 then 1 else 0 by ext; rw [cheb]; simp, has_guard 1 _ e he, ev_one]; /-> ⊢ 1 = Ch 0 x y z -/ rfl
  induction m using Nat.twoStepInduction with
  --> ⊢ Has (2 * 0 + 1) (cheb 0) (Ch 0)
  | zero => exact Z
  | one =>
    --> ⊢ Has (2 * 1 + 1) (cheb 1) (Ch 1)
    intro e he x y z
    --> e : ℕ;  he : 2 * 1 + 1 ≤ e;  x y z : ℝ  ⊢ ev e (cheb 1) x y z = Ch 1 x y z
    rw [show cheb 1 = fun i j k => up 0 0 1 (cheb 0) i j k - up 1 1 0 (cheb 0) i j k by ext; rw [cheb]; simp [up],
      ev_sub, Z.up (by omega), Z.up (by omega)]
    --> ⊢ x ^ 0 * y ^ 0 * z ^ 1 * Ch 0 x y z - x ^ 1 * y ^ 1 * z ^ 0 * Ch 0 x y z = Ch 1 x y z
    simp [Ch]
  | more m a b =>
    --> a : Has (2 * m + 1) (cheb m) (Ch m);  b : Has (2 * (m + 1) + 1) (cheb (m + 1)) (Ch (m + 1))
    --> ⊢ Has (2 * (m + 2) + 1) (cheb (m + 2)) (Ch (m + 2))
    intro e he x y z
    --> e : ℕ;  he : 2 * (m + 2) + 1 ≤ e;  x y z : ℝ  ⊢ ev e (cheb (m + 2)) x y z = Ch (m + 2) x y z
    rw [show cheb (m + 2) = fun i j k => 2 * (up 0 0 1 (cheb (m + 1)) i j k - up 1 1 0 (cheb (m + 1)) i j k) -
      (up 0 0 0 (cheb m) i j k - up 2 0 0 (cheb m) i j k - (up 0 2 0 (cheb m) i j k - up 2 2 0 (cheb m) i j k)) by
        ext; rw [cheb]; simp [up]]
    --> ⊢ ev e (fun i j k => 2 * (up 0 0 1 (cheb (m + 1)) i j k - up 1 1 0 (cheb (m + 1)) i j k) - (up 0 0 0 (cheb m) i j k - up 2 0 0 (cheb m) i j k - (up 0 2 0 (cheb m) i j k - up 2 2 0 (cheb m) i j k))) x y z = Ch (m + 2) x y z
    simp (disch := omega) only [ev_sub, ev_mul, a.up, b.up, Ch]
    --> ⊢ 2 * (x ^ 0 * y ^ 0 * z ^ 1 * Ch (m + 1) x y z - x ^ 1 * y ^ 1 * z ^ 0 * Ch (m + 1) x y z) - (x ^ 0 * y ^ 0 * z ^ 0 * Ch m x y z - x ^ 2 * y ^ 0 * z ^ 0 * Ch m x y z - (x ^ 0 * y ^ 2 * z ^ 0 * Ch m x y z - x ^ 2 * y ^ 2 * z ^ 0 * Ch m x y z)) = 2 * (z - x * y) * Ch (m + 1) x y z - (1 - x ^ 2) * (1 - y ^ 2) * Ch m x y z
    ring

def Hb (a m r b : ℕ) (u : ℝ) : ℝ := pv (nh - m) (hub a m r b) u
def Hf (a b c : ℕ) (u v t : ℝ) : ℝ := ∑ m ∈ range nh, ∑ r ∈ range nk, Hb a m r b u * Hb a m r c v * Ch m u v t

lemma ev_H (a b c u v t) : ev dh (H a b c) u v t = Hf a b c u v t := by
  rw [show H a b c = fun i j k => if i + j + k < dh then ∑ m ∈ range nh, ∑ x ∈ range (nh - m), ∑ y ∈ range (nh - m),
    gram a b c m x y * up x y 0 (cheb m) i j k else 0 by ext; simp [H, up], ev_guard]
  --> ⊢ ev dh (fun i j k => ∑ m ∈ range nh, ∑ x ∈ range (nh - m), ∑ y ∈ range (nh - m), gram a b c m x y * up x y 0 (cheb m) i j k) u v t = Hf a b c u v t
  simp only [ev_sum, ev_mul]
  --> ⊢ ∑ x ∈ range nh, ∑ x_1 ∈ range (nh - x), ∑ x_2 ∈ range (nh - x), gram a b c x x_1 x_2 * ev dh (up x_1 x_2 0 (cheb x)) u v t = Hf a b c u v t
  refine sum_congr rfl fun m hm => ?_
  --> m : ℕ;  hm : m ∈ range nh
  --> ⊢ ∑ x ∈ range (nh - m), ∑ x_1 ∈ range (nh - m), gram a b c m x x_1 * ev dh (up x x_1 0 (cheb m)) u v t = ∑ r ∈ range nk, Hb a m r b u * Hb a m r c v * Ch m u v t
  simp only [Hb, pv, sum_mul_sum]
  --> ⊢ … = ∑ x ∈ range nk, (∑ i ∈ range (nh - m), ∑ j ∈ range (nh - m), hub a m x b i * u ^ i * (hub a m x c j * v ^ j)) * Ch m u v t
  simp only [gram, sum_mul, sum_comm (s := range nk) (t := range (nh - m))]
  --> ⊢ ∑ x ∈ range (nh - m), ∑ x_1 ∈ range (nh - m), ∑ i ∈ range nk, hub a m i b x * hub a m i c x_1 * ev dh (up x x_1 0 (cheb m)) u v t = ∑ x ∈ range (nh - m), ∑ y ∈ range (nh - m), ∑ x_1 ∈ range nk, hub a m x_1 b x * u ^ x * (hub a m x_1 c y * v ^ y) * Ch m u v t
  refine sum_congr rfl fun x hx => sum_congr rfl fun y hy => sum_congr rfl fun r _ => ?_
  --> x : ℕ;  hx : x ∈ range (nh - m);  y : ℕ;  hy : y ∈ range (nh - m);  r : ℕ;  x✝ : r ∈ range nk
  --> ⊢ hub a m r b x * hub a m r c y * ev dh (up x y 0 (cheb m)) u v t = hub a m r b x * u ^ x * (hub a m r c y * v ^ y) * Ch m u v t
  rw [(has_cheb m).up (by simp only [mem_range, dh] at *; omega)]; /-> ⊢ hub a m r b x * hub a m r c y * (u ^ x * v ^ y * t ^ 0 * Ch m u v t) = … -/ ring

lemma ev_equal (d p) (u : ℝ) : pv d (fun n => ∑ i ∈ range (n + 1), ∑ k ∈ range (d - n), p i (n - i) k) u = ev d p u u 1 := by
  simp only [pv, ev, sum_mul]; simp only [sum_sigma']
  --> ⊢ ∑ x ∈ (range d).sigma fun a => (range (a + 1)).sigma fun a_1 => range (d - a), p x.snd.fst (x.fst - x.snd.fst) x.snd.snd * u ^ x.fst = ∑ v ∈ simplex d, p v.1 v.2.1 v.2.2 * (u ^ v.1 * u ^ v.2.1 * 1 ^ v.2.2)
  refine sum_nbij' (fun v => (v.2.1, v.1 - v.2.1, v.2.2)) (fun v => ⟨v.1 + v.2.1, v.1, v.2.2⟩)
    (by indices) (by indices) (by indices) (by indices) fun v hv => ?_
  --> v : (_ : ℕ) × (_ : ℕ) × ℕ
  --> hv : v ∈ (range d).sigma fun a => (range (a + 1)).sigma fun a_1 => range (d - a)
  --> ⊢ p v.snd.fst (v.fst - v.snd.fst) v.snd.snd * u ^ v.fst = p (v.snd.fst, v.fst - v.snd.fst, v.snd.snd).1 (v.snd.fst, v.fst - v.snd.fst, v.snd.snd).2.1 (v.snd.fst, v.fst - v.snd.fst, v.snd.snd).2.2 * (u ^ (v.snd.fst, v.fst - v.snd.fst, v.snd.snd).1 * u ^ (v.snd.fst, v.fst - v.snd.fst, v.snd.snd).2.1 * 1 ^ (v.snd.fst, v.fst - v.snd.fst, v.snd.snd).2.2)
  simp [pow_mul_pow_sub u (show v.2.1 ≤ v.1 by simp at hv; /-> hv : v.fst < d ∧ v.snd.fst ≤ v.fst ∧ v.snd.snd < d - v.fst -/ omega)]

lemma ev_last (d) (c : ℕ → ℝ) (x y z) : ev d (fun i j k => if i + j = 0 then c k else 0) x y z = pv d c z := by
  simp only [pv, ev, ite_mul, zero_mul, ← sum_filter]
  --> ⊢ ∑ a ∈ simplex d with a.1 + a.2.1 = 0, c a.2.2 * (x ^ a.1 * y ^ a.2.1 * z ^ a.2.2) = ∑ i ∈ range d, c i * z ^ i
  symm
  --> ⊢ ∑ i ∈ range d, c i * z ^ i = ∑ a ∈ simplex d with a.1 + a.2.1 = 0, c a.2.2 * (x ^ a.1 * y ^ a.2.1 * z ^ a.2.2)
  exact sum_nbij' (fun v => (0, 0, v)) (fun v => v.2.2) (by indices) (by indices) (by simp) (by indices) (by simp)

lemma pv_add (d) (p q : ℕ → ℝ) (x) : pv d (fun i => p i + q i) x = pv d p x + pv d q x := by simp only [pv, add_mul, sum_add_distrib]
lemma pv_sub (d) (p q : ℕ → ℝ) (x) : pv d (fun i => p i - q i) x = pv d p x - pv d q x := by simp only [pv, sub_mul, sum_sub_distrib]
lemma pv_mul (d c) (p : ℕ → ℝ) (x) : pv d (fun i => c * p i) x = c * pv d p x := by simp only [pv, mul_sum, mul_assoc]
lemma pv_sum (d n) (p : ℕ → ℕ → ℝ) (x) : pv d (fun i => ∑ m ∈ range n, p m i) x = ∑ m ∈ range n, pv d (p m) x := by
  simp only [pv, sum_mul]; exact sum_comm
lemma pv_cut {a b : ℕ} (h : a ≤ b) (f : ℕ → ℝ) (x) : pv b (fun i => if i < a then f i else 0) x = pv a f x := sum_cut h f x
lemma pv_one (p x) : pv 1 p x = p 0 := by simp [pv]

lemma pv_leg {l d} (h : l ∈ range d) (u) : pv d (leg l) u = Q l u 1 := by
  rw [leg_sum, pv, ← sum_subset (range_mono (show l + 1 ≤ d from mem_range.1 h)) fun m _ hm => by
    --> m : ℕ;  x✝ : m ∈ range d;  hm : m ∉ range (l + 1)  ⊢ leg l m * u ^ m = 0
    rw [leg_zero l m (by simpa using hm), zero_mul]]
  --> ⊢ ∑ x ∈ range (l + 1), leg l x * u ^ x = ∑ m ∈ range (l + 1), leg l m * (u ^ m * 1 ^ ((l - m) / 2))
  simp

lemma pv_square (b c r) {e} (he : e ≤ 2) (u) : pv dh (square b c r e) u = u ^ e * pv nh (root b c r) u ^ 2 := by
  unfold square; simp only [pv_sum]
  --> ⊢ ∑ x ∈ range nh, ∑ m ∈ range nh, pv dh (fun i => if i = x + m + e then root b c r x * root b c r m else 0) u = u ^ e * pv nh (root b c r) u ^ 2
  rw [sq, pv, sum_mul_sum, mul_sum]
  --> ⊢ … = ∑ i ∈ range nh, u ^ e * ∑ j ∈ range nh, root b c r i * u ^ i * (root b c r j * u ^ j)
  refine sum_congr rfl fun i hi => ?_
  --> i : ℕ;  hi : i ∈ range nh
  --> ⊢ ∑ m ∈ range nh, pv dh (fun i_1 => if i_1 = i + m + e then root b c r i * root b c r m else 0) u = …
  rw [mul_sum]
  --> ⊢ … = ∑ i_1 ∈ range nh, u ^ e * (root b c r i * u ^ i * (root b c r i_1 * u ^ i_1))
  refine sum_congr rfl fun j hj => ?_
  --> j : ℕ;  hj : j ∈ range nh
  --> ⊢ pv dh (fun i_1 => if i_1 = i + j + e then root b c r i * root b c r j else 0) u = u ^ e * (root b c r i * u ^ i * (root b c r j * u ^ j))
  simp only [pv, ite_mul, zero_mul, sum_ite_eq']
  --> ⊢ (if i + j + e ∈ range dh then root b c r i * root b c r j * u ^ (i + j + e) else 0) = …
  rw [if_pos (by simp only [mem_range, dh] at *; omega)]; /-> ⊢ root b c r i * root b c r j * u ^ (i + j + e) = u ^ e * (root b c r i * u ^ i * (root b c r j * u ^ j)) -/ ring

def Pl (b c : ℕ) (u : ℝ) : ℝ := pv dh (plus b c) u + pv dh (plus c b) u

lemma Pl_nonneg (b c) {u : ℝ} (h : |u| ≤ 1) : 0 ≤ Pl b c u := by
  have A (b c) : 0 ≤ pv dh (plus b c) u := by
    unfold plus; simp (disch := omega) only [pv_sub, pv_add, pv_square]
    --> ⊢ 0 ≤ u ^ 0 * pv nh (root b c 0) u ^ 2 + u ^ 0 * pv nh (root b c 1) u ^ 2 - u ^ 2 * pv nh (root b c 1) u ^ 2
    nlinarith [(sq_le_one_iff_abs_le_one _).2 h, sq_nonneg (pv nh (root b c 1) u), sq_nonneg (pv nh (root b c 0) u)]
  exact add_nonneg (A _ _) (A _ _)

lemma pv_S (b c u) : pv dh (S b c) u = ∑ l ∈ range dh, ∑ r ∈ range nc, crowd l r b * crowd l r c * Q l u 1 + Pl b c u := by
  unfold S; simp only [pv_add, pv_sum, pv_mul, Pl]
  --> ⊢ ∑ x ∈ range dh, ∑ x_1 ∈ range nc, crowd x x_1 b * crowd x x_1 c * pv dh (leg x) u + (pv dh (plus b c) u + pv dh (plus c b) u) = … + (pv dh (plus b c) u + pv dh (plus c b) u)
  congr 1; /-> ⊢ ∑ x ∈ range dh, ∑ x_1 ∈ range nc, crowd x x_1 b * crowd x x_1 c * pv dh (leg x) u = ∑ l ∈ range dh, ∑ r ∈ range nc, crowd l r b * crowd l r c * Q l u 1 -/ exact sum_congr rfl fun l hl => by rw [pv_leg hl]

lemma pv_two (a b c u) : pv dh (two a b c) u = 2 * ∑ r ∈ range nk, hub0 a r b * Hb a 0 r c u + Hf c a b u u 1 +
    (1 - 2 * (om a / most)) * pv dh (S b c) u + (delta * om a * om c - om c / most * S1 a b) := by
  unfold two
  --> ⊢ pv dh (fun n => (if n < nh then 2 * ∑ r ∈ range nk, hub0 a r b * hub a 0 r c n else 0) + ∑ i ∈ range (n + 1), ∑ k ∈ range (dh - n), H c a b i (n - i) k + (1 - 2 * (om a / most)) * S b c n + if n < 1 then delta * om a * om c - om c / most * S1 a b else 0) u = …
  simp only [pv_add, pv_cut (show nh ≤ dh by unfold dh; omega), pv_cut (show 1 ≤ dh by unfold dh; omega), ev_equal, ev_H, pv_one,
    pv_mul, pv_sum]
  --> ⊢ 2 * ∑ x ∈ range nk, hub0 a x b * pv nh (hub a 0 x c) u + Hf c a b u u 1 + … + … = 2 * ∑ r ∈ range nk, hub0 a r b * Hb a 0 r c u + Hf c a b u u 1 + (1 - 2 * (om a / most)) * pv dh (S b c) u + (delta * om a * om c - om c / most * S1 a b)
  rfl

lemma ev_three (a b c u v t) : ev dh (three a b c) u v t = Hf a b c u v t - om a / most * pv dh (S b c) t := by
  unfold three; /-> ⊢ ev dh (fun i j k => H a b c i j k - if i + j = 0 then om a / most * S b c k else 0) u v t = … -/ rw [ev_sub, ev_H, ev_last, pv_mul]

lemma two_le (a b c) {u : ℝ} (h : |u| ≤ 1) : pv dh (two a b c) u ≤ ∑ l ∈ range dh, waves a b c l * Q l u 1 := by
  have : pv dh (fun n => two a b c n - ∑ m ∈ range dh, wave a b c m * leg m n) u ≤ _ := sum_le_sum fun n _ => term_le _ (unit_pow h n)
  --> this : pv dh (fun n => two a b c n - ∑ m ∈ range dh, wave a b c m * leg m n) u ≤ ∑ i ∈ range dh, |(fun n => two a b c n - ∑ m ∈ range dh, wave a b c m * leg m n) i|
  simp only [pv_sub, pv_sum, pv_mul] at this
  --> this : pv dh (two a b c) u - ∑ x ∈ range dh, wave a b c x * pv dh (leg x) u ≤ ∑ x ∈ range dh, |two a b c x - ∑ m ∈ range dh, wave a b c m * leg m x|
  rw [sum_congr rfl fun l hl => by rw [pv_leg hl]] at this
  --> this : pv dh (two a b c) u - ∑ l ∈ range dh, wave a b c l * Q l u 1 ≤ …
  simp only [waves, add_mul, sum_add_distrib, ite_mul, zero_mul, sum_ite_eq', if_pos (show 0 ∈ range dh by simp [dh]), Q_zero]
  --> ⊢ pv dh (two a b c) u ≤ ∑ x ∈ range dh, wave a b c x * Q x u 1 + (∑ n ∈ range dh, |two a b c n - ∑ m ∈ range dh, wave a b c m * leg m n|) * 1
  linarith

def Gf (s t : ℕ) (A B C : ℝ) : ℝ := if s < shell ∧ t < shell then
  ∑ l ∈ range dh, ∑ c ∈ range nc, pv nf (fit s 1 l c) A * pv nf (fit t 2 l c) B * Q l ((A + B - C) / 2) (A * B) else 0

lemma ev_G (h : dg ≤ deg) (s t A B C) : ev deg (G s t) A B C = Gf s t A B C := by
  unfold G Gf
  --> ⊢ ev deg (fun i j k => if s < shell ∧ t < shell then if i + j + k < dg then G3 s t i j k * (-1) ^ k else 0 else 0) A B C = if s < shell ∧ t < shell then ∑ l ∈ range dh, ∑ c ∈ range nc, pv nf (fit s 1 l c) A * pv nf (fit t 2 l c) B * Q l ((A + B - C) / 2) (A * B) else 0
  split_ifs
  swap; /-> h✝ : ¬(s < shell ∧ t < shell)  ⊢ ev deg (fun i j k => 0) A B C = 0 -/ · simp [ev]
  --> h✝ : s < shell ∧ t < shell  ⊢ ev deg (fun i j k => …) A B C = …
  rw [has_guard dg _ deg h]
  --> ⊢ ev dg (fun i j k => G3 s t i j k * (-1) ^ k) A B C = …
  trans ev dg (G3 s t) A B (-C)
  --> ⊢ ev dg (fun i j k => G3 s t i j k * (-1) ^ k) A B C = ev dg (G3 s t) A B (-C)
  · exact sum_congr rfl fun v _ => by rw [neg_pow C]; /-> v : ℕ × ℕ × ℕ;  x✝ : v ∈ simplex dg  ⊢ … v.1 v.2.1 v.2.2 * (A ^ v.1 * B ^ v.2.1 * C ^ v.2.2) = G3 s t v.1 v.2.1 v.2.2 * (A ^ v.1 * B ^ v.2.1 * ((-1) ^ v.2.2 * C ^ v.2.2)) -/ ring
  --> ⊢ ev dg (G3 s t) A B (-C) = …
  rw [ev_shear dg (G2 s t) (G3 s t) fun _ _ _ => rfl, ev_shear dg (G1 s t) (G2 s t) fun _ _ _ => rfl,
    ev_waves dg dh (fun _ => nf) (fun _ _ => by unfold dg; omega) (fits s t) (G1 s t) fun _ _ _ => rfl]
  --> ⊢ ∑ l ∈ range dh, (∑ i ∈ range nf, ∑ j ∈ range nf, fits s t l i j * (A ^ i * B ^ j)) * Q l ((A + B - C) / 2) (A * B) = …
  refine sum_congr rfl fun l _ => ?_
  --> l : ℕ;  x✝ : l ∈ range dh
  --> ⊢ (∑ i ∈ range nf, ∑ j ∈ range nf, fits s t l i j * (A ^ i * B ^ j)) * Q l ((A + B - C) / 2) (A * B) = ∑ c ∈ range nc, pv nf (fit s 1 l c) A * pv nf (fit t 2 l c) B * Q l ((A + B - C) / 2) (A * B)
  rw [← sum_mul (range nc)]; congr 1
  --> ⊢ ∑ i ∈ range nf, … = ∑ i ∈ range nc, pv nf (fit s 1 l i) A * pv nf (fit t 2 l i) B
  simp only [pv, sum_mul_sum]
  --> ⊢ … = ∑ i ∈ range nc, ∑ i_1 ∈ range nf, ∑ j ∈ range nf, fit s 1 l i i_1 * A ^ i_1 * (fit t 2 l i j * B ^ j)
  simp only [fits, sum_mul, sum_comm (s := range nc) (t := range nf)]
  --> ⊢ ∑ x ∈ range nf, ∑ j ∈ range nf, ∑ i ∈ range nc, fit s 1 l i x * fit t 2 l i j * (A ^ x * B ^ j) = ∑ x ∈ range nf, ∑ y ∈ range nf, ∑ x_1 ∈ range nc, fit s 1 l x_1 x * A ^ x * (fit t 2 l x_1 y * B ^ y)
  exact sum_congr rfl fun _ _ => sum_congr rfl fun _ _ => sum_congr rfl fun _ _ => by ring

lemma ev_W (h : dg ≤ deg) (h1 : 1 ≤ deg) (s t A B C) : ev deg (W s t) A B C = if s < inside ∧ t < inside then
    ev deg K A B C + (Gf s t A B C + error s t) + (Gf t s B A C + error t s) else 0 := by
  unfold W
  --> ⊢ ev deg (fun i j k => if s < inside ∧ t < inside then K i j k + G s t i j k + G t s j i k + if i + j + k < 1 then error s t + error t s else 0 else 0) A B C = …
  split_ifs
  swap; /-> h✝ : ¬(s < inside ∧ t < inside)  ⊢ ev deg (fun i j k => 0) A B C = 0 -/ · simp [ev]
  --> h✝ : s < inside ∧ t < inside  ⊢ ev deg (fun i j k => …) A B C = …
  simp only [ev_add, has_guard 1 _ deg h1, ev_one, ev_swap deg (G t s), ev_G h]; /-> ⊢ ev deg K A B C + Gf s t A B C + Gf t s B A C + (error s t + error t s) = … -/ ring

end
end Jellium

/-! ## The first-shell inequality, in terms of colours and of the polynomials in each cell -/
namespace Jellium
noncomputable section
open Finset Numerics

/-- Weights of the colours. -/
structure Col where
  f : ℕ → ℝ
  pos : ∀ a ∈ range nc, 0 ≤ f a
  sum : ∑ a ∈ range nc, f a = 1

def av (f : Col) (g : ℕ → ℝ) : ℝ := ∑ a ∈ range nc, f.f a * g a
def tri (f g h : Col) (τ : Tab) : ℝ := av f fun a => av g fun b => av h fun c => τ a b c

section
variable (f : Col) (g h : ℕ → ℝ) (c : ℝ)
lemma av_const : av f (fun _ => c) = c := by rw [av, ← sum_mul, f.sum, one_mul]
lemma av_add : av f (fun a => g a + h a) = av f g + av f h := by simp only [av, mul_add, sum_add_distrib]
lemma av_sub : av f (fun a => g a - h a) = av f g - av f h := by simp only [av, mul_sub, sum_sub_distrib]
lemma av_left : av f (fun a => c * g a) = c * av f g := by simp only [av, mul_sum, mul_left_comm]
lemma av_right : av f (fun a => g a * c) = av f g * c := by simp only [av, sum_mul, mul_assoc]
lemma av_div : av f (fun a => g a / c) = av f g / c := av_right ..
lemma av_sum (n) (p : ℕ → ℕ → ℝ) : av f (fun a => ∑ m ∈ range n, p m a) = ∑ m ∈ range n, av f (p m) := by
  simp only [av, mul_sum]; /-> ⊢ ∑ x ∈ range nc, ∑ i ∈ range n, f.f x * p i x = ∑ m ∈ range n, ∑ a ∈ range nc, f.f a * p m a -/ exact sum_comm
lemma av_comm (e : Col) (p : ℕ → ℕ → ℝ) : av f (fun a => av e (p a)) = av e fun b => av f fun a => p a b := by
  simp only [av, mul_sum, mul_left_comm (f.f _)]; /-> ⊢ ∑ a ∈ range nc, ∑ x ∈ range nc, e.f x * (f.f a * p a x) = ∑ x ∈ range nc, ∑ i ∈ range nc, e.f x * (f.f i * p i x) -/ exact sum_comm
lemma av_mono {f g h} (H : ∀ a < nc, g a ≤ h a) : av f g ≤ av f h :=
  sum_le_sum fun a ha => mul_le_mul_of_nonneg_left (H a (mem_range.1 ha)) (f.pos a ha)
end

lemma tri_mono {f g h} {p q : Tab} (H : ∀ a < nc, ∀ b < nc, ∀ c < nc, p a b c ≤ q a b c) : tri f g h p ≤ tri f g h q :=
  av_mono fun a ha => av_mono fun b hb => av_mono (H a ha b hb)
lemma tri_rot (f g h p) : tri f g h p = tri g h f fun b c a => p a b c := by
  unfold tri; rw [av_comm]; congr 1; ext; /-> x✝ : ℕ  ⊢ (av f fun a => av h fun c => p a x✝ c) = av h fun b => av f fun c => (fun b c a => p a b c) x✝ b c -/ exact av_comm ..

lemma ev_cyclic (d) (p q r : Tab) (x y z) :
    ev d (fun i j k => p i j k + q j k i + r k i j) x y z = ev d p x y z + ev d q y z x + ev d r z x y := by
  rw [ev_add, ev_add, ev_rot d q, ev_rot d fun i j k => r j k i, ev_rot d r]

lemma digits {n} {f : ℕ → ℕ → ℕ → ℕ} (H : ∀ s < n * n * n, f (s / n / n) (s / n % n) (s % n) = 0) {a b c}
    (ha : a < n) (hb : b < n) (hc : c < n) : f a b c = 0 := by
  have p : b + a * n + 1 ≤ n * n := by nlinarith
  have := H (c + (b + a * n) * n) (by nlinarith)
  --> this : f ((c + (b + a * n) * n) / n / n) ((c + (b + a * n) * n) / n % n) ((c + (b + a * n) * n) % n) = 0
  simpa only [Nat.add_mul_div_right _ _ (show 0 < n by omega), Nat.add_mul_mod_self_right, Nat.div_eq_of_lt hc,
    Nat.div_eq_of_lt hb, Nat.mod_eq_of_lt hc, Nat.mod_eq_of_lt hb, zero_add] using this

lemma sphere_ok (h1 : 1 ≤ nh) {a b c} (H : sphere a b c = 0) {x y z : V} (hx : dot x x = 1) (hy : dot y y = 1) (hz : dot z z = 1)
    (p : dot x z ≤ dot x y) (q : dot y z ≤ dot x z) : ev dh (F a b c) (dot x y) (dot x z) (dot y z) ≤ 0 := by
  have U := dot_le hx hy; have V := dot_le hx hz; have T := dot_le hy hz
  --> U : |dot x y| ≤ 1;  V : |dot x z| ≤ 1;  T : |dot y z| ≤ 1
  unfold sphere at H
  --> H : (if ∑ n ∈ range dh, ∑ i ∈ range (n + 1), ∑ j ∈ range (n + 1 - i), |F a b c i j (n - i - j)| ≤ 0 then 0 else Numerics.box 1 dh a b c 2 2 2 whole whole whole) = 0
  split_ifs at H with Z
  --> Z : ∑ n ∈ range dh, ∑ i ∈ range (n + 1), ∑ j ∈ range (n + 1 - i), |F a b c i j (n - i - j)| ≤ 0
  --> H : 0 = 0
  · refine (ev_cut (Nat.zero_le _) _ U V T).trans ?_
    --> ⊢ ev 0 (F a b c) (dot x y) (dot x z) (dot y z) + ∑ n ∈ range (dh - 0), layer (F a b c) (0 + n) ≤ 0
    simpa [ev_layers 0, layer] using Z
  --> Z : ¬∑ n ∈ range dh, ∑ i ∈ range (n + 1), ∑ j ∈ range (n + 1 - i), |F a b c i j (n - i - j)| ≤ 0
  --> H : Numerics.box 1 dh a b c 2 2 2 whole whole whole = 0
  have G : 0 ≤ dot x x * dot y y * dot z z + 2 * dot x y * dot x z * dot y z - dot x x * dot y z ^ 2 - dot y y * dot x z ^ 2 -
      dot z z * dot x y ^ 2 :=
    (sq_nonneg (x 0 * (y 1 * z 2 - y 2 * z 1) + x 1 * (y 2 * z 0 - y 0 * z 2) + x 2 * (y 0 * z 1 - y 1 * z 0))).trans_eq (by unfold dot; ring)
  rw [hx, hy, hz] at G
  --> G : 0 ≤ 1 * 1 * 1 + 2 * dot x y * dot x z * dot y z - 1 * dot y z ^ 2 - 1 * dot x z ^ 2 - 1 * dot x y ^ 2
  have B {u : ℝ} (h : |u| ≤ 1) : (-whole < 2 - 2 * u - 2 ∧ 2 - 2 * u - 2 ≤ whole) ∧ 0 ≤ 2 - 2 * u := by
    have := abs_le.1 h
    --> this : -1 ≤ u ∧ u ≤ 1
    unfold whole; /-> ⊢ (-(2 + 1 / 1073741824) < 2 - 2 * u - 2 ∧ 2 - 2 * u - 2 ≤ 2 + 1 / 1073741824) ∧ 0 ≤ 2 - 2 * u -/ refine ⟨⟨?_, ?_⟩, ?_⟩ <;> linarith
  have P := mul_nonneg (mul_nonneg (B U).2 (B V).2) (B T).2
  --> P : 0 ≤ (2 - 2 * dot x y) * (2 - 2 * dot x z) * (2 - 2 * dot y z)
  have := box_ok H (by unfold dh; omega) (B U).1 (B V).1 (B T).1
    ⟨by unfold heron; push_cast; constructor <;> linarith, fun _ => ⟨(B U).2, by linarith, by linarith⟩, by simp⟩
  --> this : ev dh (start 1 a b c) (↑1 + (1 - 3 / 2 * ↑1) * (2 - 2 * dot x y)) (↑1 + (1 - 3 / 2 * ↑1) * (2 - 2 * dot x z)) (↑1 + (1 - 3 / 2 * ↑1) * (2 - 2 * dot y z)) ≤ 0
  have E (u : ℝ) : ((1 : ℕ) : ℝ) + (1 - 3 / 2 * (1 : ℕ)) * (2 - 2 * u) = u := by push_cast; /-> ⊢ 1 + (1 - 3 / 2 * 1) * (2 - 2 * u) = u -/ ring
  rwa [E, E, E] at this

def Spare : Prop := 0 ≤ delta ∧ 0 < thin ∧ thin + 2 ≤ most ∧ thin ≤ (most - thin) * (most - thin - 1) ∧ 0 < curve ∧
  min 0 ((spare (most + 1) - spare (most - 1)) / 2) ^ 2 ≤ 4 * curve * spare most

lemma spare_ok (h : Spare) (n) (hn : most ≤ n) : 0 ≤ spare n := by
  obtain ⟨-, -, -, -, a, b⟩ := h
  --> a : 0 < curve;  b : min 0 ((spare (most + 1) - spare (most - 1)) / 2) ^ 2 ≤ 4 * curve * spare most
  rw [show spare n = curve * (n - most) ^ 2 + (spare (most + 1) - spare (most - 1)) / 2 * (n - most) + spare most by
    unfold curve spare; ring]
  --> ⊢ 0 ≤ curve * (n - most) ^ 2 + (spare (most + 1) - spare (most - 1)) / 2 * (n - most) + spare most
  generalize (spare (most + 1) - spare (most - 1)) / 2 = s at b
  --> s : ℝ;  b : min 0 s ^ 2 ≤ 4 * curve * spare most
  --> ⊢ 0 ≤ curve * (n - most) ^ 2 + s * (n - most) + spare most
  have : 0 ≤ curve * (n - most) ^ 2 + min 0 s * (n - most) + spare most :=
    nonneg_of_mul_nonneg_right (by linarith [sq_nonneg (2 * curve * (n - most) + min 0 s)]) a
  linarith [mul_le_mul_of_nonneg_right (min_le_right 0 s) (sub_nonneg.2 hn)]

macro "averages" l:(Lean.Parser.Tactic.location)? : tactic =>
  `(tactic| simp only [tri, pv_two, ev_three, pv_S, Hf, S1, one, av_const, av_add, av_sub, av_left, av_right, av_div, av_sum,
    Q_unit, mul_one] $[$l]?)

theorem colours_ok (h1 : 1 ≤ nh) (sp : Spare) (spheres : ∀ s < nc * nc * nc, sphere (s / nc / nc) (s / nc % nc) (s % nc) = 0)
    {N} (U : Finset (Fin N)) (n : Fin N → V) (hn : ∀ j, dot (n j) (n j) = 1) (f : Fin N → Col)
    (ca : ∀ j ∈ U, tri (f j) (f j) (f j) (fun a b c => one a b c - gamma * om a) ≤ 0) :
    0 ≤ const + delta * usual ^ 2 + ∑ j ∈ U, tri (f j) (f j) (f j) (fun a b c => one a b c + delta * om a * (om b - 2 * usual)) +
      ∑ j ∈ U, ∑ k ∈ U.erase j, tri (f j) (f j) (f k) fun a b c => pv dh (two a b c) (dot (n j) (n k)) := by
  have P (j a) := psd_sum h1 nk (fun m r k => av (f k) fun b => Hb a m r b (dot (n j) (n k))) (fun r => av (f j) fun b => hub0 a r b)
    (Ch_psd (hn j) hn) fun _ _ => rfl
  --> P : ∀ (j : Fin N) (a : ℕ), Psd (∑ r ∈ range nk, (av (f j) fun b => hub0 a r b) ^ 2) (fun j_1 => 2 * ∑ r ∈ range nk, (av (f j) fun b => hub0 a r b) * av (f j_1) fun b => Hb a 0 r b (dot (n j) (n j_1))) fun j_1 k => ∑ l ∈ range nh, ∑ r ∈ range nk, ((av (f j_1) fun b => Hb a l r b (dot (n j) (n j_1))) * av (f k) fun b => Hb a l r b (dot (n j) (n k))) * Ch l (dot (n j) (n j_1)) (dot (n j) (n k)) (dot (n j_1) (n k))
  have mix (e : Col) {c : ℕ → ℝ} {g : ℕ → Fin N → ℝ} {K : ℕ → Fin N → Fin N → ℝ} (h : ∀ a, Psd (c a) (g a) (K a)) :
      Psd (av e c) (fun k => av e fun a => g a k) fun k l => av e fun a => K a k l := fun S t x => by
    --> e : Col;  c : ℕ → ℝ;  g : ℕ → Fin N → ℝ;  K : ℕ → Fin N → Fin N → ℝ
    --> h : ∀ (a : ℕ), Psd (c a) (g a) (K a);  S : Finset (Fin N);  t : ℝ;  x : Fin N → ℝ
    --> ⊢ 0 ≤ t ^ 2 * av e c + ∑ j ∈ S, t * x j * (fun k => av e fun a => g a k) j + ∑ j ∈ S, ∑ k ∈ S, x j * x k * (fun k l => av e fun a => K a k l) j k
    refine (sum_nonneg fun a ha => mul_nonneg (e.pos a ha) (h a S t x)).trans_eq ?_
    --> ⊢ ∑ i ∈ range nc, e.f i * (t ^ 2 * c i + ∑ j ∈ S, t * x j * g i j + ∑ j ∈ S, ∑ k ∈ S, x j * x k * K i j k) = …
    simp only [av, mul_add, mul_sum, sum_add_distrib, sum_comm (s := S) (t := range nc), mul_left_comm (e.f _)]
  have σs (j k) : av (f j) (fun b => av (f k) fun c => Pl b c (dot (n j) (n k))) =
      av (f k) fun b => av (f j) fun c => Pl b c (dot (n k) (n j)) := by
    rw [av_comm, dot_comm]; congr 1; ext; congr 1; ext; /-> ⊢ Pl x✝ x✝¹ (dot (n k) (n j)) = Pl x✝¹ x✝ (dot (n k) (n j)) -/ exact add_comm ..
  have Ks (j k) : ∑ l ∈ range dh, ∑ r ∈ range nc, av (f j) (crowd l r) * av (f k) (crowd l r) * Q l (dot (n j) (n k)) 1 =
      ∑ l ∈ range dh, ∑ r ∈ range nc, av (f k) (crowd l r) * av (f j) (crowd l r) * Q l (dot (n k) (n j)) 1 := by
    simp only [dot_comm (n j) (n k), mul_comm (av (f j) _)]
  have T := triples U (fun j k => -dot (n j) (n k)) (fun _ _ => by rw [dot_comm])
    (fun j k l => tri (f j) (f k) (f l) fun a b c => ev dh (three a b c) (dot (n j) (n k)) (dot (n j) (n l)) (dot (n k) (n l)))
    (fun j k l => by
      --> j k l : Fin N
      --> ⊢ (tri (f j) (f k) (f l) fun a b c => ev dh (three a b c) (dot (n j) (n k)) (dot (n j) (n l)) (dot (n k) (n l))) = tri (f j) (f l) (f k) fun a b c => ev dh (three a b c) (dot (n j) (n l)) (dot (n j) (n k)) (dot (n l) (n k))
      averages
      rw [σs k l, Ks k l]; congr 1
      exact sum_congr rfl fun m _ => sum_congr rfl fun r _ => by
        --> m : ℕ;  x✝¹ : m ∈ range nh;  r : ℕ;  x✝ : r ∈ range nk
        --> ⊢ (av (f j) fun a => (av (f k) fun a_1 => Hb a m r a_1 (dot (n j) (n k))) * av (f l) fun a_1 => Hb a m r a_1 (dot (n j) (n l))) * Ch m (dot (n j) (n k)) (dot (n j) (n l)) (dot (n k) (n l)) = (av (f j) fun a => (av (f l) fun a_1 => Hb a m r a_1 (dot (n j) (n l))) * av (f k) fun a_1 => Hb a m r a_1 (dot (n j) (n k))) * Ch m (dot (n j) (n l)) (dot (n j) (n k)) (dot (n l) (n k))
        rw [Ch_symm, dot_comm (n k) (n l)]; /-> ⊢ … * … = (av (f j) fun a => (av (f l) fun a_1 => Hb a m r a_1 (dot (n j) (n l))) * av (f k) fun a_1 => Hb a m r a_1 (dot (n j) (n k))) * Ch m (dot (n j) (n l)) (dot (n j) (n k)) (dot (n l) (n k)) -/ simp only [mul_comm (av (f k) _)])
    (fun j k l _ p q => by
      --> j k l : Fin N;  x✝ : j ≠ k;  p : -dot (n j) (n k) ≤ -dot (n j) (n l)
      --> q : -dot (n j) (n l) ≤ -dot (n k) (n l)
      --> ⊢ (((tri (f j) (f k) (f l) fun a b c => ev dh (three a b c) (dot (n j) (n k)) (dot (n j) (n l)) (dot (n k) (n l))) + tri (f l) (f j) (f k) fun a b c => ev dh (three a b c) (dot (n l) (n j)) (dot (n l) (n k)) (dot (n j) (n k))) + tri (f k) (f l) (f j) fun a b c => ev dh (three a b c) (dot (n k) (n l)) (dot (n k) (n j)) (dot (n l) (n j))) ≤ 0
      have := tri_mono (f := f j) (g := f k) (h := f l) fun a ha b hb c hc =>
        sphere_ok h1 (digits spheres ha hb hc) (hn j) (hn k) (hn l) (by linarith) (by linarith)
      --> this : (tri (f j) (f k) (f l) fun a b c => ev dh (F a b c) (dot (n j) (n k)) (dot (n j) (n l)) (dot (n k) (n l))) ≤ tri (f j) (f k) (f l) fun a b c => 0
      unfold F at this
      --> this : (tri (f j) (f k) (f l) fun a b c => ev dh (fun i j k => three a b c i j k + three c a b j k i + three b c a k i j) (dot (n j) (n k)) (dot (n j) (n l)) (dot (n k) (n l))) ≤ …
      rw [tri_rot (f l), tri_rot (f k), tri_rot (f l), dot_comm (n l) (n j), dot_comm (n l) (n k), dot_comm (n k) (n j)]
      --> ⊢ ((… + tri (f j) (f k) (f l) fun b c a => ev dh (three a b c) (dot (n j) (n l)) (dot (n k) (n l)) (dot (n j) (n k))) + tri (f j) (f k) (f l) fun b c a => ev dh (three c a b) (dot (n k) (n l)) (dot (n j) (n k)) (dot (n j) (n l))) ≤ 0
      simpa only [ev_cyclic dh (three _ _ _) (three _ _ _) (three _ _ _), tri, av_add, av_const] using this)
  --> T : (∑ i ∈ U, ∑ j ∈ U.erase i, ∑ k ∈ (U.erase i).erase j, tri (f i) (f j) (f k) fun a b c => ev dh (three a b c) (dot (n i) (n j)) (dot (n i) (n k)) (dot (n j) (n k))) ≤ 0
  have := first_shell U (fun j => mix (f j) (P j))
    (psd_sum (show 1 ≤ dh by unfold dh; omega) nc (fun l r k => av (f k) (crowd l r)) crowd0 (Z := fun l j k => Q l (dot (n j) (n k)) 1)
      (fun l => by simpa only [hn, mul_one] using Q_psd l n) fun _ _ => Q_zero _ _) Ks σs
    (fun j k => by simpa only [av_const] using av_mono (f := f j) fun b _ => av_mono (f := f k) fun c _ => Pl_nonneg b c (dot_le (hn j) (hn k)))
    (w := fun j => av (f j) om)
    (fun j => ⟨(av_const _ _).ge.trans (av_mono fun a _ => by unfold om; /-> j : Fin N;  a : ℕ;  x✝ : a < nc  ⊢ 0 ≤ ↑(if a = 0 then 0 else 1) -/ positivity),
      (av_mono fun a _ => by unfold om; split_ifs <;> norm_num).trans (av_const _ _).le⟩)
    sp.1 sp.2.1 sp.2.2.1 sp.2.2.2.1 (γ := gamma) (u := usual) (spare_ok sp)
    (fun j hj => by have := ca j hj; simp only [hn, sq]; averages at this ⊢; simpa only [const, sq] using sub_nonpos.1 this)
    (by averages at T ⊢; exact T)
  have E (j k m r) : (av (f j) fun a => av (f j) fun b => av (f k) fun c =>
      Hb c m r a (dot (n j) (n k)) * Hb c m r b (dot (n j) (n k))) * Ch m (dot (n j) (n k)) (dot (n j) (n k)) 1 =
      (av (f k) fun c => av (f j) fun a => av (f j) fun b =>
      Hb c m r a (dot (n k) (n j)) * Hb c m r b (dot (n k) (n j))) * Ch m (dot (n k) (n j)) (dot (n k) (n j)) 1 := by
    rw [dot_comm (n k)]; congr 1; /-> ⊢ … = av (f k) fun c => av (f j) fun a => av (f j) fun b => Hb c m r a (dot (n j) (n k)) * Hb c m r b (dot (n j) (n k)) -/ exact (tri_rot ..).symm
  averages at this ⊢
  simp +singlePass only [E]
  simp only [hn, sq, const, Q_unit, mul_one, av_left, av_right] at this ⊢
  exact this

structure Cuts : Prop where
  zero : cut 0 = 0
  step : ∀ s < cells, cut s < cut (s + 1)

lemma Cuts.mono (h : Cuts) {s t} (a : s ≤ t) (b : t ≤ cells) : cut s ≤ cut t := by
  induction t, a using Nat.le_induction with
  --> b : s ≤ cells  ⊢ cut s ≤ cut s
  | base => rfl
  --> ih : t ≤ cells → cut s ≤ cut t;  b : t + 1 ≤ cells  ⊢ cut s ≤ cut (t + 1)
  | succ t _ ih => exact (ih (by omega)).trans (h.step t b).le
lemma Cuts.nonneg (h : Cuts) {t} (b : t ≤ cells) : 0 ≤ cut t := h.zero ▸ h.mono (Nat.zero_le _) b

def cell (A : ℝ) : ℕ := Nat.find (p := fun s => s = cells ∨ A ≤ cut (s + 1) ^ 2) ⟨_, .inl rfl⟩

lemma Cuts.cell_lt (h : Cuts) {A} (p : 0 < A) {n} (b : n ≤ cells) : cell A < n ↔ A ≤ cut n ^ 2 := by
  rw [cell, Nat.find_lt_iff]
  --> ⊢ (∃ m < n, m = cells ∨ A ≤ cut (m + 1) ^ 2) ↔ A ≤ cut n ^ 2
  constructor
  --> ⊢ (∃ m < n, m = cells ∨ A ≤ cut (m + 1) ^ 2) → A ≤ cut n ^ 2
  · rintro ⟨m, a, e | e⟩
    --> m : ℕ;  a : m < n;  e : m = cells
    · omega
    --> m : ℕ;  a : m < n;  e : A ≤ cut (m + 1) ^ 2
    · exact e.trans (pow_le_pow_left₀ (h.nonneg (by omega)) (h.mono a b) 2)
  --> ⊢ A ≤ cut n ^ 2 → ∃ m < n, m = cells ∨ A ≤ cut (m + 1) ^ 2
  · rcases n with _ | n
    --> b : 0 ≤ cells  ⊢ A ≤ cut 0 ^ 2 → ∃ m < 0, m = cells ∨ A ≤ cut (m + 1) ^ 2
    · simp [h.zero, p]
    --> b : n + 1 ≤ cells  ⊢ A ≤ cut (n + 1) ^ 2 → ∃ m < n + 1, m = cells ∨ A ≤ cut (m + 1) ^ 2
    · exact fun e => ⟨n, by omega, .inr e⟩

lemma Cuts.cell_mem (h : Cuts) {A} (p : 0 < A) (b : cell A < cells) : cut (cell A) ^ 2 < A ∧ A ≤ cut (cell A + 1) ^ 2 :=
  ⟨not_le.1 ((h.cell_lt p b.le).not.1 (lt_irrefl _)), (h.cell_lt p b).1 (by omega)⟩

def Berns : Prop := ∀ s < shell, ∀ i < 3, ∑ c ∈ range nc, bern s i c = 1 ∧ ∀ c < nc, 0 ≤ bern s i c
def Caps : Prop := ∀ s < shell, ∀ i < 3, ∀ j < 3, ∀ k < 3,
  cap s i j k + cap s j k i + cap s k i j + cap s j i k + cap s k j i + cap s i k j ≤ 0

lemma tri_expand (f : Col) (w : ℕ → ℝ) (e : ℕ → ℕ → ℝ) (h : ∀ a, f.f a = ∑ i ∈ range 3, w i * e i a) (τ : Tab) :
    tri f f f τ = ∑ i ∈ range 3, w i * ∑ j ∈ range 3, w j * ∑ k ∈ range 3, w k *
      ∑ a ∈ range nc, e i a * ∑ b ∈ range nc, e j b * ∑ c ∈ range nc, e k c * τ a b c := by
  have A (g) : av f g = ∑ i ∈ range 3, w i * ∑ a ∈ range nc, e i a * g a := by
    simp only [av, h, sum_mul, mul_sum, mul_assoc]; /-> ⊢ ∑ x ∈ range nc, ∑ x_1 ∈ range 3, w x_1 * (e x_1 x * g x) = ∑ x ∈ range 3, ∑ i ∈ range nc, w x * (e x i * g i) -/ exact sum_comm
  have B (i) (g : ℕ → ℕ → ℝ) : ∑ a ∈ range nc, e i a * ∑ j ∈ range 3, w j * g j a = ∑ j ∈ range 3, w j * ∑ a ∈ range nc, e i a * g j a := by
    simp only [mul_sum, mul_left_comm (e _ _)]; /-> ⊢ ∑ x ∈ range nc, ∑ x_1 ∈ range 3, w x_1 * (e i x * g x_1 x) = ∑ x ∈ range 3, ∑ i_1 ∈ range nc, w x * (e i i_1 * g x i_1) -/ exact sum_comm
  simp only [tri, A, B]

lemma cell_ok (be : Berns) (ca : Caps) {s} (hs : s < shell) {r} (a : cut s < r) (b : r ≤ cut (s + 1)) : ∃ f : Col,
    tri f f f (fun a b c => one a b c - gamma * om a) ≤ 0 ∧ ∀ k l e (t : ℕ), l < dh →
      |tri f f f (factor k l e) - t * (r ^ l * pv nf (fit s k l e) (r ^ 2))| ≤ miss s k l e t := by
  have p : 0 < (cut (s + 1) - cut s) / 2 := by linarith
  obtain ⟨x, hx, hr⟩ : ∃ x, |x| ≤ 1 ∧ r = (cut (s + 1) - cut s) / 2 * x + (cut (s + 1) + cut s) / 2 :=
    ⟨(r - (cut (s + 1) + cut s) / 2) / ((cut (s + 1) - cut s) / 2), abs_le.2 ⟨by rw [le_div_iff₀ p]; /-> ⊢ -1 * ((cut (s + 1) - cut s) / 2) ≤ r - (cut (s + 1) + cut s) / 2 -/ linarith,
      by rw [div_le_iff₀ p]; linarith⟩, by rw [mul_div_cancel₀ _ p.ne']; /-> ⊢ r = r - (cut (s + 1) + cut s) / 2 + (cut (s + 1) + cut s) / 2 -/ ring⟩
  let w (i : ℕ) : ℝ := if i = 0 then (1 - x) ^ 2 / 4 else if i = 1 then (1 - x ^ 2) / 2 else (1 + x) ^ 2 / 4
  have w0 (i) : 0 ≤ w i := by have := sub_nonneg.2 ((sq_le_one_iff_abs_le_one _).2 hx); /-> this : 0 ≤ 1 - x ^ 2 -/ positivity
  let f : Col := ⟨fun a => ∑ i ∈ range 3, w i * bern s i a,
    fun a ha => sum_nonneg fun i hi => mul_nonneg (w0 i) ((be s hs i (mem_range.1 hi)).2 a (mem_range.1 ha)), by
      --> ⊢ ∑ a ∈ range nc, ∑ i ∈ range 3, w i * bern s i a = 1
      rw [sum_comm, sum_congr rfl fun i hi => by rw [← mul_sum, (be s hs i (mem_range.1 hi)).1]]
      --> ⊢ ∑ i ∈ range 3, w i * 1 = 1
      simp [w, sum_range_succ]; /-> ⊢ (1 - x) ^ 2 / 4 + (1 - x ^ 2) / 2 + (1 + x) ^ 2 / 4 = 1 -/ ring⟩
  refine ⟨f, ?_, fun k l e t hl => ?_⟩
  --> ⊢ (tri f f f fun a b c => one a b c - gamma * om a) ≤ 0
  · have := sum_nonpos fun i hi => sum_nonpos fun j hj => sum_nonpos fun k hk => mul_nonpos_of_nonneg_of_nonpos
      (mul_nonneg (mul_nonneg (w0 i) (w0 j)) (w0 k)) (ca s hs i (mem_range.1 hi) j (mem_range.1 hj) k (mem_range.1 hk))
    --> this : ∑ i ∈ range 3, ∑ i_1 ∈ range 3, ∑ i_2 ∈ range 3, w i * w i_1 * w i_2 * (cap s i i_1 i_2 + cap s i_1 i_2 i + cap s i_2 i i_1 + cap s i_1 i i_2 + cap s i_2 i_1 i + cap s i i_2 i_1) ≤ 0
    rw [tri_expand f w (bern s) fun _ => rfl]
    --> ⊢ ∑ i ∈ range 3, w i * ∑ j ∈ range 3, w j * ∑ k ∈ range 3, w k * ∑ a ∈ range nc, bern s i a * ∑ b ∈ range nc, bern s j b * ∑ c ∈ range nc, bern s k c * (one a b c - gamma * om a) ≤ 0
    change ∑ i ∈ range 3, w i * ∑ j ∈ range 3, w j * ∑ k ∈ range 3, w k * cap s i j k ≤ 0
    simp only [sum_range_succ, sum_range_zero] at this ⊢
    linarith
  --> k l e t : ℕ;  hl : l < dh
  refine le_of_eq_of_le ?_ ((abs_sum_le_sum_abs _ _).trans (sum_le_sum fun n _ =>
    (abs_mul _ (x ^ n)).trans_le (mul_le_of_le_one_right (abs_nonneg _) (unit_pow hx n))))
  --> ⊢ … = |∑ i ∈ range (dg + 7), ((∑ x ∈ range 3, ∑ y ∈ range 3, ∑ z ∈ range 3, if i = x + y + z then cubic s k l e x y z else 0) - (↑t * ∑ i_1 ∈ range nf, fit s k l e i_1 * (binom (l + 2 * i_1) i * ((cut (s + 1) + cut s) / 2) ^ (l + 2 * i_1 - i))) * ((cut (s + 1) - cut s) / 2) ^ i) * x ^ i|
  congr 1
  --> ⊢ tri f f f (factor k l e) - ↑t * (r ^ l * pv nf (fit s k l e) (r ^ 2)) = ∑ i ∈ range (dg + 7), ((∑ x ∈ range 3, ∑ y ∈ range 3, ∑ z ∈ range 3, if i = x + y + z then cubic s k l e x y z else 0) - (↑t * ∑ i_1 ∈ range nf, fit s k l e i_1 * (binom (l + 2 * i_1) i * ((cut (s + 1) + cut s) / 2) ^ (l + 2 * i_1 - i))) * ((cut (s + 1) - cut s) / 2) ^ i) * x ^ i
  rw [← pv, pv_sub]
  --> ⊢ … = pv (dg + 7) (fun i => ∑ x ∈ range 3, …) x - pv (dg + 7) (fun i => …) x
  congr 1
  --> ⊢ tri f f f (factor k l e) = …
  · rw [tri_expand f (x ^ ·) (fun i a => colour s a i) fun a => by simp [f, w, colour, sum_range_succ]; /-> a : ℕ  ⊢ (1 - x) ^ 2 / 4 * bern s 0 a + (1 - x ^ 2) / 2 * bern s 1 a + (1 + x) ^ 2 / 4 * bern s 2 a = (bern s 0 a + 2 * bern s 1 a + bern s 2 a) / 4 + x * ((bern s 2 a - bern s 0 a) / 2) + x ^ 2 * ((bern s 0 a - 2 * bern s 1 a + bern s 2 a) / 4) -/ ring]
    --> ⊢ ∑ i ∈ range 3, x ^ i * ∑ j ∈ range 3, x ^ j * ∑ k_1 ∈ range 3, x ^ k_1 * ∑ a ∈ range nc, colour s a i * ∑ b ∈ range nc, colour s b j * ∑ c ∈ range nc, colour s c k_1 * factor k l e a b c = …
    change ∑ i ∈ range 3, x ^ i * ∑ j ∈ range 3, x ^ j * ∑ m ∈ range 3, x ^ m * cubic s k l e i j m = _
    --> ⊢ ∑ i ∈ range 3, x ^ i * ∑ j ∈ range 3, x ^ j * ∑ m ∈ range 3, x ^ m * cubic s k l e i j m = …
    simp only [pv_sum, mul_sum]
    --> ⊢ ∑ x_1 ∈ range 3, ∑ x_2 ∈ range 3, ∑ i ∈ range 3, x ^ x_1 * (x ^ x_2 * (x ^ i * cubic s k l e x_1 x_2 i)) = ∑ x_1 ∈ range 3, ∑ x_2 ∈ range 3, ∑ m ∈ range 3, pv (dg + 7) (fun i => if i = x_1 + x_2 + m then cubic s k l e x_1 x_2 m else 0) x
    refine sum_congr rfl fun i hi => sum_congr rfl fun j hj => sum_congr rfl fun m hm => ?_
    --> i : ℕ;  hi : i ∈ range 3;  j : ℕ;  hj : j ∈ range 3;  m : ℕ;  hm : m ∈ range 3
    --> ⊢ x ^ i * (x ^ j * (x ^ m * cubic s k l e i j m)) = pv (dg + 7) (fun i_1 => if i_1 = i + j + m then cubic s k l e i j m else 0) x
    simp only [pv, ite_mul, zero_mul, sum_ite_eq']
    --> ⊢ … = if i + j + m ∈ range (dg + 7) then cubic s k l e i j m * x ^ (i + j + m) else 0
    rw [if_pos (by simp only [mem_range] at hi hj hm ⊢; omega)]; /-> ⊢ x ^ i * (x ^ j * (x ^ m * cubic s k l e i j m)) = cubic s k l e i j m * x ^ (i + j + m) -/ ring
  --> ⊢ ↑t * (r ^ l * pv nf (fit s k l e) (r ^ 2)) = pv (dg + 7) (fun i => (↑t * ∑ i_1 ∈ range nf, fit s k l e i_1 * (binom (l + 2 * i_1) i * ((cut (s + 1) + cut s) / 2) ^ (l + 2 * i_1 - i))) * ((cut (s + 1) - cut s) / 2) ^ i) x
  simp only [pv, sum_mul, mul_sum]
  --> ⊢ ∑ i ∈ range nf, ↑t * (r ^ l * (fit s k l e i * (r ^ 2) ^ i)) = ∑ x_1 ∈ range (dg + 7), ∑ i ∈ range nf, ↑t * (fit s k l e i * (binom (l + 2 * i) x_1 * ((cut (s + 1) + cut s) / 2) ^ (l + 2 * i - x_1))) * ((cut (s + 1) - cut s) / 2) ^ x_1 * x ^ x_1
  rw [sum_comm]
  --> ⊢ … = ∑ y ∈ range nf, ∑ x_1 ∈ range (dg + 7), ↑t * (fit s k l e y * (binom (l + 2 * y) x_1 * ((cut (s + 1) + cut s) / 2) ^ (l + 2 * y - x_1))) * ((cut (s + 1) - cut s) / 2) ^ x_1 * x ^ x_1
  refine sum_congr rfl fun i hi => ?_
  --> i : ℕ;  hi : i ∈ range nf
  --> ⊢ … = ∑ x_1 ∈ range (dg + 7), ↑t * (fit s k l e i * (binom (l + 2 * i) x_1 * ((cut (s + 1) + cut s) / 2) ^ (l + 2 * i - x_1))) * ((cut (s + 1) - cut s) / 2) ^ x_1 * x ^ x_1
  trans t * fit s k l e i * r ^ (l + 2 * i)
  --> ⊢ ↑t * (r ^ l * (fit s k l e i * (r ^ 2) ^ i)) = ↑t * fit s k l e i * r ^ (l + 2 * i)
  · ring
  --> ⊢ ↑t * fit s k l e i * r ^ (l + 2 * i) = …
  rw [hr, add_pow, sum_subset (range_mono (show l + 2 * i + 1 ≤ dg + 7 by simp at hi; unfold dg; omega)) fun n _ hn => by
    --> n : ℕ;  x✝ : n ∈ range (dg + 7);  hn : n ∉ range (l + 2 * i + 1)
    --> ⊢ ((cut (s + 1) - cut s) / 2 * x) ^ n * ((cut (s + 1) + cut s) / 2) ^ (l + 2 * i - n) * ↑((l + 2 * i).choose n) = 0
    rw [Nat.choose_eq_zero_of_lt (by simpa using hn)]; simp, mul_sum]
  --> ⊢ ∑ i_1 ∈ range (dg + 7), ↑t * fit s k l e i * (((cut (s + 1) - cut s) / 2 * x) ^ i_1 * ((cut (s + 1) + cut s) / 2) ^ (l + 2 * i - i_1) * ↑((l + 2 * i).choose i_1)) = …
  exact sum_congr rfl fun n _ => by rw [binom, mul_pow]; /-> n : ℕ;  x✝ : n ∈ range (dg + 7)  ⊢ ↑t * fit s k l e i * (((cut (s + 1) - cut s) / 2) ^ n * x ^ n * ((cut (s + 1) + cut s) / 2) ^ (l + 2 * i - n) * ↑((l + 2 * i).choose n)) = ↑t * (fit s k l e i * (↑((l + 2 * i).choose n) * ((cut (s + 1) + cut s) / 2) ^ (l + 2 * i - n))) * ((cut (s + 1) - cut s) / 2) ^ n * x ^ n -/ ring

theorem local_ok (cu : Cuts) (sc : shell ≤ cells) (h1 : 1 ≤ nh) (c1 : 1 ≤ nc) (be : Berns) (ca : Caps) (sp : Spare)
    (spheres : ∀ s < nc * nc * nc, sphere (s / nc / nc) (s / nc % nc) (s % nc) = 0) :
    Local (const + delta * usual ^ 2) (fun A => if cell A < shell then pv nf (fit (cell A) 0 0 0) A + miss (cell A) 0 0 0 1 else 0)
      fun A B C => Gf (cell A) (cell B) A B C + error (cell A) (cell B) := by
  intro N U y hy
  --> N : ℕ;  U : Finset (Fin N);  y : Fin N → V;  hy : ∀ j ∈ U, 0 < d2 (y j)
  --> ⊢ 0 ≤ const + delta * usual ^ 2 + ∑ j ∈ U, … (d2 (y j)) + ∑ j ∈ U, ∑ k ∈ U.erase j, (fun A B C => …) (d2 (y j)) (d2 (y k)) (d2 (y j - y k))
  have : Nonempty Col := ⟨⟨fun a => if a = 0 then 1 else 0, fun _ _ => by positivity, by simp; /-> ⊢ ¬nc = 0 -/ omega⟩⟩
  have X (j) : ∃ (r : ℝ) (n : V), 0 ≤ r ∧ dot n n = 1 ∧ (j ∈ U → side • y j = r • n) := by
    by_cases hj : j ∈ U
    --> hj : j ∈ U
    · have p := hy j hj
      --> p : 0 < d2 (y j)
      have e := dot_side (y j) (y j)
      --> e : dot (side • y j) (side • y j) = (d2 (y j) + d2 (y j) - d2 (y j - y j)) / 2
      refine ⟨√(d2 (y j)), (√(d2 (y j)))⁻¹ • side • y j, by positivity, ?_, fun _ => (smul_inv_smul₀ (by positivity) _).symm⟩
      --> ⊢ dot ((√(d2 (y j)))⁻¹ • side • y j) ((√(d2 (y j)))⁻¹ • side • y j) = 1
      trans dot (side • y j) (side • y j) / √(d2 (y j)) ^ 2
      --> ⊢ … = dot (side • y j) (side • y j) / √(d2 (y j)) ^ 2
      · simp only [dot, Pi.smul_apply, smul_eq_mul]; /-> ⊢ (√(d2 (y j)))⁻¹ * (side * y j 0) * ((√(d2 (y j)))⁻¹ * (side * y j 0)) + (√(d2 (y j)))⁻¹ * (side * y j 1) * ((√(d2 (y j)))⁻¹ * (side * y j 1)) + (√(d2 (y j)))⁻¹ * (side * y j 2) * ((√(d2 (y j)))⁻¹ * (side * y j 2)) = (side * y j 0 * (side * y j 0) + side * y j 1 * (side * y j 1) + side * y j 2 * (side * y j 2)) / √(d2 (y j)) ^ 2 -/ ring
      --> ⊢ dot (side • y j) (side • y j) / √(d2 (y j)) ^ 2 = 1
      · rw [e, Real.sq_sqrt p.le]; /-> ⊢ (d2 (y j) + d2 (y j) - d2 (y j - y j)) / 2 / d2 (y j) = 1 -/ simp [p.ne']
    --> hj : j ∉ U
    · exact ⟨0, ![1, 0, 0], le_rfl, by simp [dot], fun h => absurd h hj⟩
  choose r n r0 hn hr using X
  --> r : Fin N → ℝ;  n : Fin N → V;  r0 : ∀ (j : Fin N), 0 ≤ r j;  hn : ∀ (j : Fin N), dot (n j) (n j) = 1
  --> hr : ∀ j ∈ U, side • y j = r j • n j
  have D {j k} (hj : j ∈ U) (hk : k ∈ U) : (d2 (y j) + d2 (y k) - d2 (y j - y k)) / 2 = r j * r k * dot (n j) (n k) := by
    rw [← dot_side, hr j hj, hr k hk]; simp only [dot, Pi.smul_apply, smul_eq_mul]; /-> ⊢ r j * n j 0 * (r k * n k 0) + r j * n j 1 * (r k * n k 1) + r j * n j 2 * (r k * n k 2) = r j * r k * (n j 0 * n k 0 + n j 1 * n k 1 + n j 2 * n k 2) -/ ring
  have R {j} (hj : j ∈ U) : r j ^ 2 = d2 (y j) := by simpa [hn, sq] using (D hj hj).symm
  obtain ⟨s, hs⟩ : ∃ s : Fin N → ℕ, ∀ j, cell (d2 (y j)) = s j := ⟨_, fun _ => rfl⟩
  have Y (j) (hj : j ∈ U.filter (s · < shell)) := by
    rw [mem_filter] at hj
    --> hj : j ∈ U ∧ s j < shell  ⊢ ?m.403 j hj✝
    exact (fun m : cut (s j) ^ 2 < r j ^ 2 ∧ r j ^ 2 ≤ cut (s j + 1) ^ 2 => cell_ok be ca hj.2 (lt_of_pow_lt_pow_left₀ 2 (r0 j) m.1)
      (le_of_sq_le_sq m.2 (cu.nonneg (by omega)))) (by rw [R hj.1, ← hs]; /-> ⊢ cut (cell (d2 (y j))) ^ 2 < d2 (y j) ∧ d2 (y j) ≤ cut (cell (d2 (y j)) + 1) ^ 2 -/ exact cu.cell_mem (hy j hj.1) (by rw [hs]; /-> ⊢ s j < cells -/ omega))
  --> Y : ∀ j ∈ {x ∈ U | s x < shell}, ∃ f, (tri f f f fun a b c => one a b c - gamma * om a) ≤ 0 ∧ ∀ (k l e t : ℕ), l < dh → |tri f f f (factor k l e) - ↑t * (r j ^ l * pv nf (fit (s j) k l e) (r j ^ 2))| ≤ miss (s j) k l e t
  choose! f cap fit' using Y
  --> f : Fin N → Col
  --> cap : ∀ j ∈ {x ∈ U | s x < shell}, (tri (f j) (f j) (f j) fun a b c => one a b c - gamma * om a) ≤ 0
  --> fit' : ∀ j ∈ {x ∈ U | s x < shell}, ∀ (k l e t : ℕ), l < dh → |tri (f j) (f j) (f j) (factor k l e) - ↑t * (r j ^ l * pv nf (fit (s j) k l e) (r j ^ 2))| ≤ miss (s j) k l e t
  refine (colours_ok h1 sp spheres _ n hn f cap).trans (add_le_add (add_le_add le_rfl ?_) ?_)
  --> ⊢ (∑ j ∈ U with s j < shell, tri (f j) (f j) (f j) fun a b c => one a b c + delta * om a * (om b - 2 * usual)) ≤ …
  · simp only [hs, ← sum_filter]
    --> ⊢ … ≤ ∑ a ∈ U with s a < shell, (pv nf (fit (s a) 0 0 0) (d2 (y a)) + miss (s a) 0 0 0 1)
    refine sum_le_sum fun j hj => ?_
    --> j : Fin N;  hj : j ∈ {x ∈ U | s x < shell}
    --> ⊢ (tri (f j) (f j) (f j) …) ≤ pv nf (fit (s j) 0 0 0) (d2 (y j)) + miss (s j) 0 0 0 1
    have := (abs_le.1 (fit' j hj 0 0 0 1 (by simp [dh]))).2
    --> this : tri (f j) (f j) (f j) (factor 0 0 0) - ↑1 * (r j ^ 0 * pv nf (fit (s j) 0 0 0) (r j ^ 2)) ≤ miss (s j) 0 0 0 1
    rw [R (mem_filter.1 hj).1] at this
    --> this : … - ↑1 * (r j ^ 0 * pv nf (fit (s j) 0 0 0) (d2 (y j))) ≤ miss (s j) 0 0 0 1
    change tri _ _ _ (factor 0 0 0) ≤ _
    --> ⊢ tri (f j) (f j) (f j) (factor 0 0 0) ≤ pv nf (fit (s j) 0 0 0) (d2 (y j)) + miss (s j) 0 0 0 1
    push_cast at this; /-> this : tri (f j) (f j) (f j) (factor 0 0 0) - 1 * (r j ^ 0 * pv nf (fit (s j) 0 0 0) (d2 (y j))) ≤ miss (s j) 0 0 0 1 -/ linarith
  --> ⊢ (∑ j ∈ U with s j < shell, ∑ k ∈ {x ∈ U | s x < shell}.erase j, tri (f j) (f j) (f k) fun a b c => pv dh (two a b c) (dot (n j) (n k))) ≤ …
  simp only [hs, Gf, error, ← ite_add_zero, ite_and, sum_ite_irrel, sum_const_zero]
  simp only [← sum_filter, filter_erase]
  refine sum_le_sum fun j hj => sum_le_sum fun k hk => (tri_mono fun a _ b _ c _ => two_le a b c (dot_le (hn j) (hn k))).trans ?_
  --> j : Fin N;  hj : j ∈ {x ∈ U | s x < shell};  k : Fin N;  hk : k ∈ {x ∈ U | s x < shell}.erase j
  --> ⊢ (long)
  have hk := mem_of_mem_erase hk
  --> hk : k ∈ {x ∈ U | s x < shell}  ⊢ (long)
  have uj := (mem_filter.1 hj).1; have uk := (mem_filter.1 hk).1
  --> uj : j ∈ U;  uk : k ∈ U  ⊢ (long)
  trans ∑ l ∈ range dh, ∑ e ∈ range nc, tri (f j) (f j) (f j) (factor 1 l e) * tri (f k) (f k) (f k) (factor 2 l e) * Q l (dot (n j) (n k)) 1
  --> ⊢ (tri (f j) (f j) (f k) fun a b c => ∑ l ∈ range dh, waves a b c l * Q l (dot (n j) (n k)) 1) ≤ ∑ l ∈ range dh, ∑ e ∈ range nc, tri (f j) (f j) (f j) (factor 1 l e) * tri (f k) (f k) (f k) (factor 2 l e) * Q l (dot (n j) (n k)) 1
  · rw [tri_rot, tri_rot]
    --> ⊢ (tri (f k) (f j) (f j) fun b c a => ∑ l ∈ range dh, waves c a b l * Q l (dot (n j) (n k)) 1) ≤ …
    simp only [tri, av_sum, av_right, ← sum_mul]
    --> ⊢ ∑ x ∈ range dh, (av (f k) fun a => av (f j) fun a_1 => av (f j) fun a_2 => waves a_1 a_2 a x) * Q x (dot (n j) (n k)) 1 ≤ ∑ l ∈ range dh, (∑ i ∈ range nc, (av (f j) fun a => av (f j) fun b => av (f j) fun c => factor 1 l i a b c) * av (f k) fun a => av (f k) fun b => av (f k) fun c => factor 2 l i a b c) * Q l (dot (n j) (n k)) 1
    refine (sum_congr rfl fun l _ => ?_).le
    --> l : ℕ;  x✝ : l ∈ range dh
    --> ⊢ (av (f k) fun a => av (f j) fun a_1 => av (f j) fun a_2 => waves a_1 a_2 a l) * Q l (dot (n j) (n k)) 1 = …
    congr 1
    --> ⊢ … = ∑ i ∈ range nc, …
    refine sum_congr rfl fun e he => ?_
    --> e : ℕ;  he : e ∈ range nc
    --> ⊢ (f k).f e * (fun a => …) e = (av (f j) fun a => av (f j) fun b => av (f j) fun c => factor 1 l e a b c) * av (f k) fun a => av (f k) fun b => av (f k) fun c => factor 2 l e a b c
    have : av (f k) (fun c => if c = e then 1 else 0) = (f k).f e := by simp [av, mem_range.1 he]
    simp [factor, av_const, this, mul_comm]
  simp only [← sum_add_distrib]
  refine sum_le_sum fun l hl => sum_le_sum fun e _ => ?_
  --> l : ℕ;  hl : l ∈ range dh;  e : ℕ;  x✝ : e ∈ range nc
  --> ⊢ tri (f j) (f j) (f j) (factor 1 l e) * tri (f k) (f k) (f k) (factor 2 l e) * Q l (dot (n j) (n k)) 1 ≤ pv nf (fit (s j) 1 l e) (d2 (y j)) * pv nf (fit (s k) 2 l e) (d2 (y k)) * Q l ((d2 (y j) + d2 (y k) - d2 (y j - y k)) / 2) (d2 (y j) * d2 (y k)) + (miss (s j) 1 l e 1 * miss (s k) 2 l e 0 + (miss (s j) 1 l e 0 + miss (s j) 1 l e 1) * miss (s k) 2 l e 1)
  have hl := mem_range.1 hl
  --> hl : l < dh
  have a0 := fit' j hj 1 l e 0 hl; have a1 := fit' j hj 1 l e 1 hl
  --> a0 : |tri (f j) (f j) (f j) (factor 1 l e) - ↑0 * (r j ^ l * pv nf (fit (s j) 1 l e) (r j ^ 2))| ≤ miss (s j) 1 l e 0
  --> a1 : |tri (f j) (f j) (f j) (factor 1 l e) - ↑1 * (r j ^ l * pv nf (fit (s j) 1 l e) (r j ^ 2))| ≤ miss (s j) 1 l e 1
  have b0 := fit' k hk 2 l e 0 hl; have b1 := fit' k hk 2 l e 1 hl
  --> b0 : |tri (f k) (f k) (f k) (factor 2 l e) - ↑0 * (r k ^ l * pv nf (fit (s k) 2 l e) (r k ^ 2))| ≤ miss (s k) 2 l e 0
  --> b1 : |tri (f k) (f k) (f k) (factor 2 l e) - ↑1 * (r k ^ l * pv nf (fit (s k) 2 l e) (r k ^ 2))| ≤ miss (s k) 2 l e 1
  rw [D uj uk, ← R uj, ← R uk, ← mul_pow, Q_scale]
  --> ⊢ … ≤ pv nf (fit (s j) 1 l e) (r j ^ 2) * pv nf (fit (s k) 2 l e) (r k ^ 2) * ((r j * r k) ^ l * Q l (dot (n j) (n k)) 1) + …
  simp only [Nat.cast_zero, Nat.cast_one, zero_mul, one_mul, sub_zero] at a0 a1 b0 b1
  --> a0 : |tri (f j) (f j) (f j) (factor 1 l e)| ≤ miss (s j) 1 l e 0
  --> a1 : |tri (f j) (f j) (f j) (factor 1 l e) - r j ^ l * pv nf (fit (s j) 1 l e) (r j ^ 2)| ≤ miss (s j) 1 l e 1
  --> b0 : |tri (f k) (f k) (f k) (factor 2 l e)| ≤ miss (s k) 2 l e 0
  --> b1 : |tri (f k) (f k) (f k) (factor 2 l e) - r k ^ l * pv nf (fit (s k) 2 l e) (r k ^ 2)| ≤ miss (s k) 2 l e 1
  have M {a b A B : ℝ} (p : |a| ≤ A) (q : |b| ≤ B) : a * b * Q l (dot (n j) (n k)) 1 ≤ A * B :=
    (term_le _ (Q_le l (hn j) (hn k))).trans (by rw [abs_mul]; /-> a b A B : ℝ;  p : |a| ≤ A;  q : |b| ≤ B  ⊢ |a| * |b| ≤ A * B -/ exact mul_le_mul p q (abs_nonneg _) ((abs_nonneg _).trans p))
  rw [mul_pow]
  --> ⊢ … ≤ … * (r j ^ l * r k ^ l * Q l (dot (n j) (n k)) 1) + …
  linarith [M a1 b0, M ((abs_sub _ _).trans (add_le_add a0 a1)) b1]

end
end Jellium

/-! ## The conclusion -/
namespace Jellium
noncomputable section
open Finset Numerics

theorem conclude (F : Facts) (hp : power / 2 = Numerics.sigma) (hσ : 0 < Numerics.sigma) (h3 : Numerics.sigma < 3 / 2) :
    Claim claimed := by
  obtain ⟨⟨r9, hα, rf, ff, hf, sl, I0⟩, ht, ⟨d3, l1, dd, dn, g2, h1, c1⟩, ⟨b0, hb⟩, ⟨c0, cm, si, ic, cc⟩, be, ca, sp,
    ⟨s3, s1, s2, s0⟩, ss, ⟨s4, b4⟩, ⟨s5, b5⟩, spheres, jobs, -⟩ := F
  --> r9 : 9 ≤ R2;  hα : 0 < alpha;  rf : R2 < far;  ff : far < farthest;  hf : alpha * far ≤ ↑(ns + 1) / 2
  --> sl : 0 < slow;  I0 : 0 ≤ short;  ht : ∀ j < ng, 0 < expo j;  d3 : 3 ≤ deg;  l1 : 1 ≤ nl
  --> dd : dg ≤ deg;  dn : deg ≤ ns;  g2 : 2 ≤ ng;  h1 : 1 ≤ nh;  c1 : 1 ≤ nc;  b0 : claimed ≤ 0
  --> hb : claimed < -(mu + eta / 2 + (kappa * (apow / sigma) + ∑ j ∈ range ng, weight j) / 2 + short / 2)
  --> c0 : cut 0 = 0;  cm : ∀ s < cells, cut s < cut (s + 1);  si : shell ≤ inside;  ic : inside ≤ cells
  --> cc : 2 * cut inside ≤ cut cells
  --> be : ∀ s < shell, ∀ i < 3, ∑ c ∈ range nc, bern s i c = 1 ∧ ∀ c < nc, 0 ≤ bern s i c
  --> ca : ∀ s < shell, ∀ i < 3, ∀ j < 3, ∀ k < 3, cap s i j k + cap s j k i + cap s k i j + cap s j i k + cap s k j i + cap s i k j ≤ 0
  --> sp : 0 ≤ delta ∧ 0 < thin ∧ thin + 2 ≤ most ∧ thin ≤ (most - thin) * (most - thin - 1) ∧ 0 < curve ∧ min 0 ((spare (most + 1) - spare (most - 1)) / 2) ^ 2 ≤ 4 * curve * spare most
  --> s3 : span 0 0 R2 127 = 0;  s1 : span 3 0 R2 127 = 0;  s2 : span 4 R2 far 255 = 0
  --> s0 : span (5 + shell) (cut shell ^ 2) R2 127 = 0
  --> ss : ∀ s < shell, span (5 + s) (cut s ^ 2) (cut (s + 1) ^ 2) 15 = 0
  --> s4 : span 1 far farthest 1023 = 0;  b4 : beyond 1 0 farthest = 0
  --> s5 : span 2 0 (8 * farthest) 2559 = 0;  b5 : beyond 2 1 (8 * farthest) = 0
  --> spheres : ∀ s < nc * nc * nc, sphere (s / nc / nc) (s / nc % nc) (s % nc) = 0
  --> jobs : ∀ s < cells * cells * cells, job (s / cells / cells) (s / cells % cells) (s % cells) = 0
  have cu : Cuts := ⟨c0, cm⟩
  have f0 : 0 < far := by linarith
  have A : apow = alpha ^ Numerics.sigma := (Real.rpow_def_of_pos hα _).symm
  have η0 : 0 < eta := by norm_num [eta]
  have κ0 : 0 < kappa := by unfold kappa; /-> ⊢ 0 < Real.exp (Real.log far * -sigma) / slow -/ positivity
  have cn : cnt 0 ≤ ns := by unfold cnt; /-> ⊢ (deg + 1 - 0) / 2 ≤ ns -/ omega
  have pos {x : ℝ} (h : 0 < x) : long Numerics.sigma alpha x ≤ Real.Gamma Numerics.sigma * x ^ (-Numerics.sigma) := by
    rw [← sub_nonneg, split_gamma hσ hα h]
    --> ⊢ 0 ≤ ∫ (t : ℝ) in Set.Ioi alpha, t ^ (sigma - 1) * Real.exp (-t * x)
    exact MeasureTheory.setIntegral_nonneg measurableSet_Ioi fun t ht => by have := hα.trans ht; /-> t : ℝ;  ht : t ∈ Set.Ioi alpha;  this : 0 < t  ⊢ 0 ≤ t ^ (sigma - 1) * Real.exp (-t * x) -/ positivity
  have hκ : 1 ≤ kappa * Real.Gamma Numerics.sigma := by
    rw [kappa, ← Real.rpow_def_of_pos f0, div_mul_eq_mul_div, one_le_div sl, slow]
    --> ⊢ ∑ n ∈ range ns, series n * far ^ n - serr ≤ far ^ (-sigma) * Real.Gamma sigma
    linarith [pos f0, abs_le.1 (long_series hσ hα hf f0.le le_rfl)]
  have tail {k t lo hi n} (hk : 0 < k ∧ k ≤ 2) (s : span k lo hi n = 0) (b : beyond k t hi = 0) (h : t < ng) (l : 0 ≤ lo) {x} (hx : lo < x) :
      0 ≤ ∑ j ∈ range ng, amp k j * Real.exp (-rate k j * x) := by
    rcases le_total x hi with g | g
    --> g : x ≤ hi
    · simpa [fn, poly, hk.1.ne', hk.2.not_gt] using span_ok hσ s l hx g
    --> g : hi ≤ x
    · exact beyond_ok b h g
  refine reduce ng weight expo hp hσ h3 hα hκ η0 ht (fun y hy => ?_) ?_ (I := short) (μ := mu) (by rw [← A]; rfl) I0 b0
    (by rw [← A]; /-> ⊢ claimed < -(mu + eta / 2 + (kappa * (apow / sigma) + ∑ j ∈ range ng, weight j) / 2 + short / 2) -/ exact hb)
  --> y : ℝ;  hy : 0 < y
  --> ⊢ 0 ≤ ∑ j ∈ range ng, weight j * gmass (expo j) * Real.exp (-(1 / (4 * expo j)) * y)
  · exact tail (by omega) s5 b5 (by omega) le_rfl hy
  --> ⊢ Stable (fun A => kappa * Real.Gamma sigma * A ^ (-sigma) - kappa * long sigma alpha A - ∑ j ∈ range ng, weight j * Real.exp (-expo j * A) - if A ≤ 9 then eta else 0) mu
  set w : ℝ → ℝ := fun A => kappa * Real.Gamma Numerics.sigma * A ^ (-Numerics.sigma) - kappa * long Numerics.sigma alpha A -
    ∑ j ∈ range ng, weight j * Real.exp (-expo j * A) - if A ≤ 9 then eta else 0
  --> ⊢ Stable w mu
  have near {k x} (hk : 2 < k) (a : 0 < x) (b : x ≤ far) (h : 0 ≤ fn k x) : ∑ i ∈ range ns, paid k i * x ^ i ≤ w x := by
    have B := mul_le_mul_of_nonneg_left (abs_le.1 (long_series hσ hα hf a.le b)).2 κ0.le
    --> B : kappa * (long sigma alpha x - ∑ n ∈ range ns, series n * x ^ n) ≤ kappa * serr
    have C := le_mul_of_one_le_left (Real.rpow_nonneg a.le (-Numerics.sigma)) hκ
    --> C : x ^ (-sigma) ≤ kappa * Real.Gamma sigma * x ^ (-sigma)
    simp only [fn, poly, amp, rate, if_pos hk, if_neg (show k ≠ 0 by omega), if_neg hk.ne', neg_mul, sum_neg_distrib, add_mul,
      sum_add_distrib, ite_mul, zero_mul, sum_ite_eq', mem_range, if_pos (show 0 < ns by omega), mul_assoc kappa, ← mul_sum] at h
    --> h : 0 ≤ -(kappa * ∑ i ∈ range ns, series i * x ^ i + (kappa * (serr * x ^ 0) + eta * x ^ 0) + ∑ x_1 ∈ range ns, paid k x_1 * x ^ x_1) + -∑ x_1 ∈ range ng, weight x_1 * Real.exp (-(expo x_1 * x)) + x ^ (-sigma)
    simp only [w, neg_mul]; /-> ⊢ ∑ i ∈ range ns, paid k i * x ^ i ≤ kappa * Real.Gamma sigma * x ^ (-sigma) - kappa * long sigma alpha x - ∑ x_1 ∈ range ng, weight x_1 * Real.exp (-(expo x_1 * x)) - if x ≤ 9 then eta else 0 -/ split_ifs <;> linarith
  have R {x} (h : 0 < x) : cell x < inside ↔ x ≤ R2 := cu.cell_lt h ic
  refine stable l1 nr Psi offs R2 mu w (Hu 0) (Hu 1) (ev deg K) (local_ok cu (si.trans ic) h1 c1 be ca sp spheres) rfl (ev_K l1)
    (fun x a b => ⟨?_, ?_, ?_⟩) (fun x a => ?_) (fun A B C => ev deg (W (cell A) (cell B)) A B C)
    (fun x y z a b => by simp only [ev_W dd (by omega), R a, R b, ite_and]) fun x y z a b c d e => ?_
  --> x : ℝ;  a : 0 < x;  b : x ≤ R2  ⊢ 0 ≤ Hu 0 x
  · have := span_ok hσ s3 le_rfl a b
    --> this : 0 ≤ fn 0 x
    rw [Hu, ← sum_cut cn]; /-> ⊢ 0 ≤ ∑ i ∈ range ns, (if i < cnt 0 then hu 0 i else 0) * x ^ i -/ simpa [fn, poly, amp] using this
  --> x : ℝ;  a : 0 < x;  b : x ≤ R2  ⊢ Hu 1 x ≤ w x
  · rw [Hu, ← sum_cut cn]; /-> ⊢ ∑ i ∈ range ns, (if i < cnt 0 then hu 1 i else 0) * x ^ i ≤ w x -/ exact near (by omega) a (by linarith) (span_ok hσ s1 le_rfl a b)
  --> x : ℝ;  a : 0 < x;  b : x ≤ R2
  --> ⊢ (ev deg K x x 0 + (4 * ∑ r ∈ range nr, offs r * Psi 0 r x - 2 * mu * Hu 0 x) + 2 * if cell x < shell then pv nf (fit (cell x) 0 0 0) x + miss (cell x) 0 0 0 1 else 0) ≤ w x
  · obtain ⟨s, hs, p, q⟩ : ∃ s, 0 ≤ fn (5 + s) x ∧ (cell x < shell ↔ s < shell) ∧ (s < shell → cell x = s) := by
      by_cases l : cell x < shell
      --> l : cell x < shell
      · have := cu.cell_mem a (by omega)
        --> this : cut (cell x) ^ 2 < x ∧ x ≤ cut (cell x + 1) ^ 2
        exact ⟨_, span_ok hσ (ss _ l) (sq_nonneg _) this.1 this.2, .rfl, fun _ => rfl⟩
      --> l : ¬cell x < shell
      · exact ⟨_, span_ok hσ s0 (sq_nonneg _) (not_le.1 ((cu.cell_lt a (by omega)).not.1 l)) b, by omega, by omega⟩
    refine le_of_eq_of_le ?_ (near (by omega) a (by linarith) hs)
    --> ⊢ … = ∑ i ∈ range ns, paid (5 + s) i * x ^ i
    simp only [paid, if_neg (show 5 + s ≠ 3 by omega), if_neg (show 5 + s ≠ 4 by omega), Nat.add_sub_cancel_left,
      add_mul, sum_add_distrib, sum_cut cn, sum_cut dn, ev_diag, p]
    --> ⊢ (∑ i ∈ range deg, (∑ j ∈ range (i + 1), K j (i - j) 0) * x ^ i + … + 2 * if s < shell then … else 0) = ∑ i ∈ range deg, (∑ j ∈ range (i + 1), K j (i - j) 0) * x ^ i + ∑ i ∈ range (cnt 0), (4 * ∑ r ∈ range nr, offs r * psi 0 r i - 2 * mu * hu 0 i) * x ^ i + ∑ x_1 ∈ range ns, (if s < shell then (if x_1 < nf then 2 * fit s 0 0 0 x_1 else 0) + if x_1 < 1 then 2 * miss s 0 0 0 1 else 0 else 0) * x ^ x_1
    refine congrArg₂ HAdd.hAdd ?_ ?_
    --> ⊢ ∑ i ∈ range deg, (∑ j ∈ range (i + 1), K j (i - j) 0) * x ^ i + (4 * ∑ r ∈ range nr, offs r * Psi 0 r x - 2 * mu * Hu 0 x) = ∑ i ∈ range deg, (∑ j ∈ range (i + 1), K j (i - j) 0) * x ^ i + ∑ i ∈ range (cnt 0), (4 * ∑ r ∈ range nr, offs r * psi 0 r i - 2 * mu * hu 0 i) * x ^ i
    · simp only [Psi, Hu, sub_mul, sum_sub_distrib, mul_sum, sum_mul, mul_assoc, sum_comm (s := range nr) (t := range (cnt 0))]
    --> ⊢ (2 * if s < shell then pv nf (fit (cell x) 0 0 0) x + miss (cell x) 0 0 0 1 else 0) = ∑ x_1 ∈ range ns, (if s < shell then (if x_1 < nf then 2 * fit s 0 0 0 x_1 else 0) + if x_1 < 1 then 2 * miss s 0 0 0 1 else 0 else 0) * x ^ x_1
    by_cases l : s < shell
    --> l : s < shell
    · simp only [if_pos l, q l, add_mul, sum_add_distrib, sum_cut (show nf ≤ ns by unfold dg at dd; /-> dd : dh + 2 * nf ≤ deg -/ omega),
        sum_cut (show 1 ≤ ns by omega)]
      --> ⊢ 2 * (pv nf (fit s 0 0 0) x + miss s 0 0 0 1) = ∑ i ∈ range nf, 2 * fit s 0 0 0 i * x ^ i + ∑ i ∈ range 1, 2 * miss s 0 0 0 1 * x ^ i
      simp [pv, mul_add, mul_sum, mul_assoc]
    --> l : ¬s < shell
    · simp [l]
  --> x : ℝ;  a : R2 < x  ⊢ 0 ≤ w x
  · rcases le_or_gt x far with b | b
    --> b : x ≤ far
    · simpa [paid] using near (by omega) (by linarith) b (span_ok hσ s2 (by linarith) a b)
    --> b : far < x
    have B := tail (by omega) s4 b4 (by omega) f0.le b
    --> B : 0 ≤ ∑ j ∈ range ng, amp 1 j * Real.exp (-rate 1 j * x)
    have C := mul_le_mul_of_nonneg_left (pos (f0.trans b)) κ0.le
    --> C : kappa * long sigma alpha x ≤ kappa * (Real.Gamma sigma * x ^ (-sigma))
    simp [amp, rate] at B
    --> B : ∑ x_1 ∈ range ng, weight x_1 * Real.exp (-(expo x_1 * x)) ≤ 0
    simp only [w, neg_mul]; /-> ⊢ 0 ≤ kappa * Real.Gamma sigma * x ^ (-sigma) - kappa * long sigma alpha x - ∑ x_1 ∈ range ng, weight x_1 * Real.exp (-(expo x_1 * x)) - if x ≤ 9 then eta else 0 -/ split_ifs <;> linarith
  --> x y z : ℝ;  a : 0 < x;  b : x ≤ y;  c : y ≤ z;  d : 0 ≤ her x y z;  e : y ≤ R2
  --> ⊢ ev deg (W (cell x) (cell y)) x y z + ev deg (W (cell y) (cell z)) y z x + ev deg (W (cell z) (cell x)) z x y ≤ 0
  · have y0 := a.trans_le b
    --> y0 : 0 < y
    have z0 := y0.trans_le c
    --> z0 : 0 < z
    have l1 := (R a).2 (b.trans e)
    --> l1 : cell x < inside
    have l2 := (R y0).2 e
    --> l2 : cell y < inside
    have l3 := (cu.cell_lt z0 le_rfl).2 (by
      --> ⊢ z ≤ cut cells ^ 2
      unfold her at d; unfold R2 at e
      --> d : 0 ≤ 4 * x * y - (x + y - z) ^ 2;  e : y ≤ cut inside ^ 2
      have : z - x - y ≤ 2 * y := le_of_sq_le_sq (by linarith [mul_le_mul_of_nonneg_right b y0.le]) (by linarith)
      have := pow_le_pow_left₀ (mul_nonneg zero_le_two (cu.nonneg ic)) cc 2
      --> this : (2 * cut inside) ^ 2 ≤ cut cells ^ 2
      linarith)
    --> l3 : cell z < cells
    have M {x} (h : 0 < x) (l : cell x < cells) : -radius (cell x) < x - centre (cell x) ∧ x - centre (cell x) ≤ radius (cell x) := by
      have := cu.cell_mem h l
      --> this : cut (cell x) ^ 2 < x ∧ x ≤ cut (cell x + 1) ^ 2
      unfold radius centre; /-> ⊢ -((cut (cell x + 1) ^ 2 - cut (cell x) ^ 2) / 2) < x - (cut (cell x + 1) ^ 2 + cut (cell x) ^ 2) / 2 ∧ x - (cut (cell x + 1) ^ 2 + cut (cell x) ^ 2) / 2 ≤ (cut (cell x + 1) ^ 2 - cut (cell x) ^ 2) / 2 -/ constructor <;> linarith
    have X := M a (by omega); have Y := M y0 (by omega); have Z := M z0 l3
    --> X : -radius (cell x) < x - centre (cell x) ∧ x - centre (cell x) ≤ radius (cell x)
    --> Y : -radius (cell y) < y - centre (cell y) ∧ y - centre (cell y) ≤ radius (cell y)
    --> Z : -radius (cell z) < z - centre (cell z) ∧ z - centre (cell z) ≤ radius (cell z)
    have D : Dom (0 : ℕ) 0 x y z := ⟨⟨d, by rw [Nat.cast_zero, zero_mul]; exact d⟩, fun _ => ⟨a.le, b, c⟩, by simp⟩
    have J := digits (f := job) (n := cells) jobs (l1.trans_le ic) (l2.trans_le ic) l3
    --> J : job (cell x) (cell y) (cell z) = 0
    have m := meets_ok (o := (0 : ℕ)) (t := 0) (x := centre (cell x)) (y := centre (cell y)) (z := centre (cell z)) X Y Z
      (by rwa [add_sub_cancel, add_sub_cancel, add_sub_cancel]) rfl
    --> m : meets (centre (cell x)) (centre (cell y)) (centre (cell z)) (radius (cell x)) (radius (cell y)) (radius (cell z)) ≠ 0
    rw [job, if_neg (not_or.2 ⟨l2.not_ge, m⟩)] at J
    --> J : Numerics.box 0 deg (cell x) (cell y) (cell z) (centre (cell x)) (centre (cell y)) (centre (cell z)) (radius (cell x)) (radius (cell y)) (radius (cell z)) = 0
    have := box_ok J d3 X Y Z D
    --> this : ev deg (start 0 (cell x) (cell y) (cell z)) (↑0 + (1 - 3 / 2 * ↑0) * x) (↑0 + (1 - 3 / 2 * ↑0) * y) (↑0 + (1 - 3 / 2 * ↑0) * z) ≤ 0
    rw [show start 0 (cell x) (cell y) (cell z) = fun i j k =>
      W (cell x) (cell y) i j k + W (cell y) (cell z) j k i + W (cell z) (cell x) k i j from rfl, ev_cyclic] at this
    --> this : ev deg (W (cell x) (cell y)) (↑0 + (1 - 3 / 2 * ↑0) * x) (↑0 + (1 - 3 / 2 * ↑0) * y) (↑0 + (1 - 3 / 2 * ↑0) * z) + ev deg (W (cell y) (cell z)) (↑0 + (1 - 3 / 2 * ↑0) * y) (↑0 + (1 - 3 / 2 * ↑0) * z) (↑0 + (1 - 3 / 2 * ↑0) * x) + ev deg (W (cell z) (cell x)) (↑0 + (1 - 3 / 2 * ↑0) * z) (↑0 + (1 - 3 / 2 * ↑0) * x) (↑0 + (1 - 3 / 2 * ↑0) * y) ≤ 0
    simpa using this

end
end Jellium

theorem main : Facts → Claim (-0.8967981678) := fun F =>
  Jellium.conclude F (by norm_num [power, Numerics.sigma]) (by norm_num [Numerics.sigma]) (by norm_num [Numerics.sigma])
```
